# The free energy of CrCl: bounds proved in Lean

## Problem

I want rigorous lower and upper bounds on the Helmholtz free energy of CrCl with its nuclei 4.228 bohr apart in a cavity, −T log Tr exp(−H/T), in hartree. The temperature T is 0.1 hartree, and the trace runs over all states of exactly 41 electrons, with all their spin states. A hard wall, on which the wave function vanishes, keeps the electrons inside a box about the origin, where |x|, |y| and |z| are below 2.9, 4.1 and 4.8 bohr. Otherwise the Hamiltonian is the nonrelativistic Coulomb one, with fixed point nuclei, and the energy includes their repulsion. The Lean file below gives their positions in bohr.

## Result

The exact value is between -1588.58679 and -1497.46182. The bounds differ by 5.7% of the size of the lower one.

## The claim in Lean 4

```lean
import Mathlib

open MeasureTheory

abbrev Space := EuclideanSpace ℝ (Fin 3)

/-- `N` quantum particles: their masses, their potential energy, and a condition on their wave function. -/
structure Particles (N : ℕ) where
  mass : Fin N → ℝ
  potential : (Fin N → Space) → ℝ
  Allowed : ((Fin N → Space) → ℝ) → Prop

def Particles.IsState {N : ℕ} (S : Particles N) (ψ : (Fin N → Space) → ℝ) : Prop :=
  ContDiff ℝ (⊤ : ℕ∞) ψ ∧ HasCompactSupport ψ ∧ S.Allowed ψ ∧ ∫ x, ψ x ^ 2 = 1

noncomputable def kinetic {N : ℕ} (mass : Fin N → ℝ) (ψ : (Fin N → Space) → ℝ)
    (x : Fin N → Space) : ℝ :=
  ∑ i, ∑ k, fderiv ℝ ψ x (Pi.single i (EuclideanSpace.single k 1)) ^ 2 / (2 * mass i)

noncomputable def Particles.energy {N : ℕ} (S : Particles N) (ψ : (Fin N → Space) → ℝ) : ℝ :=
  ∫ x, (kinetic S.mass ψ x + S.potential x * ψ x ^ 2)

noncomputable def Particles.groundEnergy {N : ℕ} (S : Particles N) : ℝ :=
  sInf (S.energy '' {ψ | S.IsState ψ})

/-- The Pauli principle for electrons, of which the first `up` have spin up and the rest spin down. -/
def Pauli {N : ℕ} (up : ℕ) (ψ : (Fin N → Space) → ℝ) : Prop :=
  ∀ i j : Fin N, i ≠ j → (i.val < up ↔ j.val < up) → ∀ x, ψ (x ∘ Equiv.swap i j) = -ψ x

/-- The Coulomb energy of electrons at `x`, among nuclei given as (charge, position). -/
noncomputable def coulomb {N : ℕ} (nuclei : List (ℝ × Space)) (x : Fin N → Space) : ℝ :=
  ∑ i, ((∑ j ∈ Finset.Iio i, 1 / ‖x i - x j‖) - (nuclei.map fun n => n.1 / ‖x i - n.2‖).sum)

/-- The Coulomb repulsion of the nuclei, with each pair counted once. -/
noncomputable def nuclearRepulsion : List (ℝ × Space) → ℝ
  | [] => 0
  | n :: rest => (rest.map fun m => n.1 * m.1 / ‖n.2 - m.2‖).sum + nuclearRepulsion rest

/-- `N` electrons, `up` of them with spin up, among fixed nuclei. -/
noncomputable def molecule (N up : ℕ) (nuclei : List (ℝ × Space)) : Particles N where
  mass _ := 1
  potential x := coulomb nuclei x + nuclearRepulsion nuclei
  Allowed := Pauli up

/-- The same particles, with a further condition on their wave function. -/
def Particles.restrict {N : ℕ} (S : Particles N) (P : ((Fin N → Space) → ℝ) → Prop) : Particles N :=
  { S with Allowed := fun ψ => S.Allowed ψ ∧ P ψ }

/-- The same particles, with `V` added to their potential energy. -/
def Particles.perturb {N : ℕ} (S : Particles N) (V : (Fin N → Space) → ℝ) : Particles N :=
  { S with potential := fun x => S.potential x + V x }

/-- The energy levels, by the min-max principle. They are counted from 0, with multiplicity. -/
noncomputable def Particles.level {N : ℕ} (S : Particles N) (k : ℕ) : ℝ :=
  sInf {E | ∃ ψ : Fin (k + 1) → (Fin N → Space) → ℝ, ∀ c : Fin (k + 1) → ℝ, ∑ a, c a ^ 2 = 1 →
    S.IsState (∑ a, c a • ψ a) ∧ S.energy (∑ a, c a • ψ a) ≤ E}

noncomputable def mean {N : ℕ} (f ψ : (Fin N → Space) → ℝ) : ℝ :=
  ∫ x, f x * ψ x ^ 2

/-- The value of `A` in the ground state, or its least value if there are several: the lower limit of
`A ψ` as the energy of `ψ` tends to the lowest. -/
noncomputable def Particles.groundValue {N : ℕ} (S : Particles N) (A : ((Fin N → Space) → ℝ) → ℝ) : ℝ :=
  sSup {a | ∃ ε > 0, ∀ ψ, S.IsState ψ → S.energy ψ ≤ S.groundEnergy + ε → a ≤ A ψ}

/-- The same particles, kept inside `region` by a hard wall. -/
def Particles.confine {N : ℕ} (S : Particles N) (region : Set Space) : Particles N :=
  S.restrict fun ψ => ∀ x, ψ x ≠ 0 → ∀ i, x i ∈ region

/-- The trace of exp(-H / T), as a supremum over finite orthonormal families of states. -/
noncomputable def Particles.partitionFunction {N : ℕ} (S : Particles N) (T : ℝ) : ℝ :=
  sSup {Z | ∃ (n : ℕ) (ψ : Fin n → (Fin N → Space) → ℝ), (∀ a, S.IsState (ψ a)) ∧
    (∀ a b, a ≠ b → ∫ x, ψ a x * ψ b x = 0) ∧ Z = ∑ a, Real.exp (-S.energy (ψ a) / T)}

noncomputable def nuclei : List (ℝ × Space) :=
  [(24, !₂[0, 0, -1.753]), (17, !₂[0, 0, 2.475])]

def region : Set Space :=
  {r | |r 0| < 2.9 ∧ |r 1| < 4.1 ∧ |r 2| < 4.8}

noncomputable def quantity : ℝ :=
  -0.1 * Real.log (∑ up ∈ Finset.range 42,
    ((molecule 41 up nuclei).confine region).partitionFunction 0.1)

def Claim (bound : ℝ) : Prop :=
  bound ≤ quantity
```

## Numerical facts

These assertions were checked in ball arithmetic. The proof assumes them, as the proposition `Facts` about exact real numbers, with their definitions in the namespace `Numerics`. A body of `...` stands for an array in the certificate.

```python
bits=64
def qd(A:Nat,j:Nat)->Real: ...
def td(j:Nat)->Real: ...
def sd(j:Nat)->Real: ...
def pick(A:Nat,c:Nat)->Nat: ...
def cnt(A:Nat,l:Nat)->Nat: ...
def lev(A:Nat,l:Nat,j:Nat)->Real: ...
def row(A:Nat,l:Nat,j:Nat)->Nat: ...
def nod(k:Nat,j:Nat)->Nat: ...
def yd(k:Nat,c:Nat)->Real: ...
def sc(i:Nat)->Real: ...
def kk(s:Real,R:Real)->Real:
    return 2/sqrt(pi*s)*boys(0,R/s)
def RA(A:Nat)->Real:
    return 2.15 if A==0 else 2.078
def rr(A:Nat,c:Nat)->Real:
    return RA(A)*(real(c)/120000)**2
def ze(A:Nat,s:Real,r:Real)->Real:
    return sum(qd(A,j)*erf(r/sqrt(s+td(j))) for j in range(17))-(24.0 if A==0 else 17.0)
def far(A:Nat,s:Real,r:Real)->Real:
    return min(0,ze(A,s,r))/r
def sf(s:Real)->Real:
    return 400-kk(s+s,0)/2
@table(2,120000)
def zc(A:Nat,c:Nat)->Real:
    return min(0,ze(A,sd(pick(A,c)),rr(A,c)))*rr(A,c+1)
@table(2,120000)
def uc(A:Nat,c:Nat)->Real:
    return far(1-A,sd(pick(A,c)),4.228-rr(A,c+1))+sf(sd(pick(A,c)))
def wc(A:Nat,c:Nat,t:Real)->Real:
    return zc(A,c)+min(rr(A,c)**2*(uc(A,c)-t),rr(A,c+1)**2*(uc(A,c)-t))
def zd(k:Nat,j:Nat,c:Nat)->Real:
    return yd(k,c+1) if sum(1 if nod(k,t)==c+1 else 0 for t in range(j))==0 else -yd(k,c+1)
def mm(A:Nat,l:Nat,j:Nat,c:Nat)->Real:
    return real(l)*(real(l)+1)+wc(A,c,lev(A,l,j))/0.4995-(zd(row(A,l,j),j,c)-yd(row(A,l,j),c))/(rr(A,c+1)-rr(A,c))
def tht(L:Real)->Real:
    return 1+sqrt(pi/(0.005*(pi/L)**2))
assert all(0<td(j) and all(0<=qd(A,j) for A in range(2)) for j in range(17))
assert all(0<sd(j) for j in range(300))
assert all(pick(A,c)<300 for A in range(2) for c in range(120001))
assert 1<=sc(0) and sc(0)<=far(0,sd(pick(0,120000)),RA(0))+far(1,sd(pick(0,120000)),RA(1))+sf(sd(pick(0,120000)))
assert all(sc(0)<=lev(A,l,cnt(A,l)) and all(l<3 and 1<=lev(A,l,j) for j in range(cnt(A,l))) for A in range(2) for l in range(4))
assert all(yd(row(A,l,j),0)==0 and 0<=yd(row(A,l,j),120000) and all(yd(row(A,l,j),c)**2<=mm(A,l,j,c)*rr(A,c)**2 and zd(row(A,l,j),j,c)**2<=mm(A,l,j,c)*rr(A,c+1)**2 for c in range(120000)) for A in range(2) for l in range(4) for j in range(cnt(A,l)+1))
def BA(A:Nat)->Real:
    return sum((2*real(l)+1)*log(1+exp(10*(sc(1)-lev(A,l,j)))) for l in range(4) for j in range(cnt(A,l)))
BB=BA(0)+BA(1)+exp(10*(sc(1)-sc(0)))*(tht(2.9)*tht(4.1)*tht(4.8))
DH=sum(qd(A,i)*qd(B,j)*kk(td(i)+td(j),0 if A==B else 4.228**2) for A in range(2) for i in range(17) for B in range(2) for j in range(17))
LO=41*sc(1)-16400-DH/2+408/4.228
def ws(a:Nat)->Real: ...
def ce(a:Nat,k:Nat)->Real: ...
def co(i:Nat,a:Nat)->Real: ...
def be(k:Nat)->Real: ...
def size()->Nat: ...
nb=size()
@table(nb,nb)
def pw(a:Nat,b:Nat)->Real:
    return ws(a)*ws(b)/(ws(a)+ws(b))
@table(nb,nb,3)
def pc(a:Nat,b:Nat,k:Nat)->Real:
    return ws(b)/(ws(a)+ws(b))*ce(a,k)+ws(a)/(ws(a)+ws(b))*ce(b,k)
@table(nb,nb)
def ov(a:Nat,b:Nat)->Real:
    return (1/sqrt(pi*(ws(a)+ws(b))))**3*exp(-sum((ce(b,k)-ce(a,k))**2 for k in range(3))/(ws(a)+ws(b)))
def vv(m:Nat,k:Nat)->Real:
    return be(k) if m==k else (-be(k) if m==k+3 else 0)
def off(m:Nat)->Real:
    return 0 if m==6 else be(m%3)*(2.9 if m%3==0 else (4.1 if m%3==1 else 4.8))
def qc(m:Nat,a:Nat,b:Nat,k:Nat)->Real:
    return pc(a,b,k)+pw(a,b)/2*vv(m,k)
@table(7,nb,nb)
def SS(m:Nat,a:Nat,b:Nat)->Real:
    return ov(a,b)*exp(sum(vv(m,k)*pc(a,b,k)+pw(a,b)*vv(m,k)**2/4 for k in range(3))-off(m))
def KK(m:Nat,a:Nat,b:Nat,k:Nat)->Real:
    return 4/(ws(a)*ws(b))*SS(m,a,b)*(pw(a,b)/2+(qc(m,a,b,k)-ce(a,k))*(qc(m,a,b,k)-ce(b,k)))
def AA(m:Nat,a:Nat,b:Nat,z:Real)->Real:
    return SS(m,a,b)*kk(pw(a,b),qc(m,a,b,0)**2+qc(m,a,b,1)**2+(qc(m,a,b,2)-z)**2)
@table(nb,nb)
def Du(a:Nat,b:Nat)->Real:
    return sum(co(i,a)*co(i,b) for i in range(23))
@table(nb,nb)
def Dd(a:Nat,b:Nat)->Real:
    return sum(co(23+i,a)*co(23+i,b) for i in range(18))
@table(nb,nb)
def Dt(a:Nat,b:Nat)->Real:
    return Du(a,b)+Dd(a,b)
@table(7,41,41)
def GG(m:Nat,i:Nat,j:Nat)->Real:
    return sum(co(i,a)*co(j,b)*SS(m,a,b) for a in range(nb) for b in range(nb))
def ES(m:Nat)->Real:
    return sum(Dt(a,b)*SS(m,a,b) for a in range(nb) for b in range(nb))
def EK(m:Nat)->Real:
    return sum(Dt(a,b)*KK(m,a,b,k) for k in range(3) for a in range(nb) for b in range(nb))
def EA(m:Nat)->Real:
    return sum(Dt(a,b)*(24*AA(m,a,b,-1.753)+17*AA(m,a,b,2.475)) for a in range(nb) for b in range(nb))
def er(a:Nat,b:Nat,c:Nat,d:Nat)->Real:
    return ov(a,b)*ov(c,d)*kk(pw(a,b)+pw(c,d),sum((pc(c,d,k)-pc(a,b,k))**2 for k in range(3)))
def wt(a:Nat,b:Nat)->Real:
    return 1 if a==b else 2
def EE(n:Nat)->Real:
    return sum(wt(a,b)*sum(wt(c,d)*((Dt(a,b)*Dt(c,d)-(Du(a,c)*Du(b,d)+Du(a,d)*Du(b,c)+Dd(a,c)*Dd(b,d)+Dd(a,d)*Dd(b,c))/2)*er(a,b,c,d)) for c in range(n) for d in range(c+1)) for a in range(n) for b in range(a+1))
assert all(0<ws(a) for a in range(nb))
assert all(0<be(k) and be(k)<=12 for k in range(3))
assert 0<sc(2)
assert psd(23,lambda i,j:(1 if i==j else 0)-GG(6,0+i,0+j)) and psd(23,lambda i,j:0.99999998*GG(6,0+i,0+j)-2*sum(GG(m,0+i,0+j) for m in range(6))-(1/sc(2) if i==j else 0))
assert psd(18,lambda i,j:(1 if i==j else 0)-GG(6,23+i,23+j)) and psd(18,lambda i,j:0.99999998*GG(6,23+i,23+j)-2*sum(GG(m,23+i,23+j) for m in range(6))-(1/sc(2) if i==j else 0))
assert -1588.586785<=show(LO-0.2*(BB+0.001)-0.1*log(42))
assert show(sc(2)/2*(EK(6)+2*sum(EK(m) for m in range(6))+216*sum(ES(m) for m in range(6)))-(0.99999998*EA(6)-2*sum(EA(m) for m in range(6)))+sc(2)**2*EE(nb)/2+408/4.228)< -1497.461821
```

## Proof

Comments that start with `-->` or `/->` are Lean's own output: what is new in the first goal and its hypotheses before the next tactic, apart from very long entries. In them, … is a subterm that hasn't changed since that goal or hypothesis was last shown.

```lean
set_option maxHeartbeats 1000000
noncomputable section
open Finset Module
open scoped RealInnerProductSpace
def Good {D I:Type} [AddCommGroup D] [Module ℝ D] (l:I→ℝ) (t:ℝ) (P:D→Prop) :=
  ∃ Φ:I→D→ₗ[ℝ]ℝ, ∀ f, (∀ i, l i<t → Φ i f=0) → P f
section
variable {D H E I:Type} [AddCommGroup D] [Module ℝ D] [NormedAddCommGroup H] [InnerProductSpace ℝ H] [CompleteSpace H] [NormedAddCommGroup E] [InnerProductSpace ℝ E] [CompleteSpace E]
lemma codim (j:D→ₗ[ℝ]H) (hj:DenseRange j) (l:I→ℝ) (t:ℝ) (hf:{i|l i<t}.Finite) (P:Set H) (hP:IsClosed P) (h:Good l t fun f=>j f∈P) :
    ∃ F:Submodule ℝ H, FiniteDimensional ℝ F ∧ finrank ℝ F≤hf.toFinset.card ∧ ∀ u∈Fᗮ, u∈P := by
  obtain ⟨Φ,h⟩:=h
  --> Φ : I → D →ₗ[ℝ] ℝ;  h : ∀ (f : D), (∀ (i : I), l i < t → (Φ i) f = 0) → (fun f => j f ∈ P) f
  let p:D→ₗ[ℝ](hf.toFinset→ℝ):=LinearMap.pi fun i=>Φ i
  let K:=p.ker.map j
  let T:=p.ker.liftQ (Kᗮ.starProjection.toLinearMap∘ₗj) (fun f hf=>by
    --> p : D →ₗ[ℝ] ↥hf✝.toFinset → ℝ;  f : D;  hf : f ∈ p.ker  ⊢ f ∈ (↑Kᗮ.starProjection ∘ₗ j).ker
    exact (Submodule.starProjection_apply_eq_zero_iff _).2 (K.le_orthogonal_orthogonal ⟨f,hf,rfl⟩))
  have := p.quotKerEquivRange.symm.finiteDimensional
  --> this : FiniteDimensional ℝ (D ⧸ p.ker)
  have a:∀ u, Kᗮ.starProjection u∈T.range := fun u=>hj.induction_on u
    (T.range.closed_of_finiteDimensional.preimage Kᗮ.starProjection.continuous) fun f=>⟨Submodule.Quotient.mk f,rfl⟩
  refine ⟨T.range,inferInstance,T.finrank_range_le.trans ?_,fun u hu=>?_⟩
  --> ⊢ finrank ℝ (D ⧸ p.ker) ≤ #hf.toFinset
  · rw [p.quotKerEquivRange.finrank_eq]
    --> ⊢ finrank ℝ ↥p.range ≤ #hf.toFinset
    exact p.range.finrank_le.trans (by rw [finrank_pi,Fintype.card_coe])
  --> u : H;  hu : u ∈ T.rangeᗮ
  have b:u∈Kᗮᗮ:=fun v hv=>hu v (Submodule.starProjection_eq_self_iff.2 hv ▸ a v)
  rw [K.orthogonal_orthogonal_eq_closure] at b
  --> b : u ∈ K.topologicalClosure
  refine closure_minimal ?_ hP b
  --> ⊢ ↑K.toAddSubmonoid ⊆ P
  rintro _ ⟨f,g,rfl⟩
  --> f : D;  g : f ∈ ↑p.ker  ⊢ j f ∈ P
  exact h f fun i hi=>congrFun (show p f=0 from g) ⟨i,by simpa⟩
lemma eigb (A:E→L[ℝ]E) (h:IsCompactOperator A) (s:A.IsSymmetric) :
    ∃ (M:Type) (b:HilbertBasis M ℝ E) (a:M→ℝ), ∀ m, A (b m)=a m•b m := …  -- left out, as it's proved elsewhere
lemma major {M:Type} (l:I→ℝ) (hf:∀ t,{i|l i<t}.Finite) (e:M→ℝ) (φ:ℝ→ℝ) (hφ:Antitone φ) (s:Finset M)
    (h:∀ t, ∀ u⊆s, (∀ m∈u,e m<t)→u.card≤(hf t).toFinset.card) : ∃ u:Finset I,u.card=s.card ∧ ∑ m∈s,φ (e m)≤∑ i∈u,φ (l i) := by
  classical
  induction s using Finset.induction_on_max_value e with
  --> h : ∀ (t : ℝ), ∀ u ⊆ ∅, (∀ m ∈ u, e m < t) → #u ≤ #⋯.toFinset
  --> ⊢ ∃ u, #u = #∅ ∧ ∑ m ∈ ∅, φ (e m) ≤ ∑ i ∈ u, φ (l i)
  | empty=>exact ⟨∅,by simp⟩
  | insert a s ha hm ih=>
    --> a : M;  ha : a ∉ s;  hm : ∀ x ∈ s, e x ≤ e a
    --> ih : (∀ (t : ℝ), ∀ u ⊆ s, (∀ m ∈ u, e m < t) → #u ≤ #⋯.toFinset) → ∃ u, #u = #s ∧ ∑ m ∈ s, φ (e m) ≤ ∑ i ∈ u, φ (l i)
    --> h : ∀ (t : ℝ), ∀ u ⊆ insert a s, (∀ m ∈ u, e m < t) → #u ≤ #⋯.toFinset
    --> ⊢ ∃ u, #u = #(insert a s) ∧ ∑ m ∈ insert a s, φ (e m) ≤ ∑ i ∈ u, φ (l i)
    obtain ⟨u,c,d⟩:=ih fun t u hu=>h t u (hu.trans (subset_insert _ _))
    --> u : Finset I;  c : #u = #s;  d : ∑ m ∈ s, φ (e m) ≤ ∑ i ∈ u, φ (l i)
    have k (t) (ht:e a<t):((hf t).toFinset\u).Nonempty:=by
      have:=h t _ subset_rfl (by simpa [ht] using fun m k=>(hm m k).trans_lt ht)
      --> this : #(insert a s) ≤ #⋯.toFinset
      rw [card_insert_of_notMem ha] at this
      --> this : #s + 1 ≤ #⋯.toFinset
      exact sdiff_nonempty_of_card_lt_card (by omega)
    obtain ⟨i,hi,mi⟩:=exists_min_image _ l (k _ (lt_add_one _))
    --> i : I;  hi : i ∈ ⋯.toFinset \ u;  mi : ∀ x' ∈ ⋯.toFinset \ u, l i ≤ l x'
    simp at hi mi
    --> hi : l i < e a + 1 ∧ i ∉ u;  mi : ∀ (x' : I), l x' < e a + 1 → x' ∉ u → l i ≤ l x'
    have:l i≤e a:=by
      by_contra! g
      --> g : e a < l i  ⊢ False
      obtain ⟨j,hj⟩:=k _ g
      --> j : I;  hj : j ∈ ⋯.toFinset \ u
      simp at hj
      --> hj : l j < l i ∧ j ∉ u
      exact (mi j (hj.1.trans hi.1) hj.2).not_gt hj.1
    exact ⟨insert i u,by simp [hi.2,ha,c],by simpa [hi.2,ha] using add_le_add (hφ this) d⟩
def Spec (J:D→E) (q:D→ℝ) (φ:ℝ→ℝ) (B:ℝ) := ∃ (M:Type) (_:Countable M) (b:HilbertBasis M ℝ E) (e:M→ℝ),
  (∀ m,0≤e m) ∧ (∀ f s,∑ m∈s,e m*⟪b m,J f⟫^2≤q f) ∧ ∀ s,∑ m∈s,φ (e m)≤B+0.001
variable [TopologicalSpace.SeparableSpace E] (l:I→ℝ) (φ:ℝ→ℝ) (hφ:Antitone φ) (h0:∀ e>0,∃ t≥0,φ t≤e) (B:ℝ) (hB:∀ s,∑ i∈s,φ (l i)≤B)
include hφ h0 hB
lemma spec0 (hf:∀ t,{i|l i<t}.Finite) (J:H→L[ℝ]E)
    (h:∀ t,∃ F:Submodule ℝ H, FiniteDimensional ℝ F ∧ finrank ℝ F≤(hf t).toFinset.card ∧ ∀ u∈Fᗮ,t*‖J u‖^2≤‖u‖^2) : Spec J (‖·‖^2) φ B := by
  classical
  have cJ:IsCompactOperator J:=by
    apply (isClosed_setOf_isCompactOperator (σ₁₂:=RingHom.id ℝ) (M₁:=H) (M₂:=E)).closure_subset
    --> ⊢ J ∈ closure {f | IsCompactOperator ⇑f}
    refine Metric.mem_closure_iff.2 fun e he=>?_
    --> e : ℝ;  he : e > 0  ⊢ ∃ b ∈ {f | IsCompactOperator ⇑f}, dist J b < e
    obtain ⟨F,_,_,k⟩:=h ((e/2)^2)⁻¹
    --> F : Submodule ℝ H;  left✝¹ : FiniteDimensional ℝ ↥F;  left✝ : finrank ℝ ↥F ≤ #⋯.toFinset
    --> k : ∀ u ∈ Fᗮ, ((e / 2) ^ 2)⁻¹ * ‖J u‖ ^ 2 ≤ ‖u‖ ^ 2
    refine ⟨J ∘L F.starProjection,(isCompactOperator_of_locallyCompactSpace_dom F.orthogonalProjectionOnto).clm_comp (J ∘L F.subtypeL),lt_of_le_of_lt ?_ (half_lt_self he)⟩
    --> ⊢ dist J (J ∘SL F.starProjection) ≤ e / 2
    rw [dist_eq_norm]
    --> ⊢ ‖J - J ∘SL F.starProjection‖ ≤ e / 2
    refine ContinuousLinearMap.opNorm_le_bound _ (by positivity) fun u=>?_
    --> u : H  ⊢ ‖(J - J ∘SL F.starProjection) u‖ ≤ e / 2 * ‖u‖
    have a:=k _ (Fᗮ.starProjection_apply_mem u)
    --> a : ((e / 2) ^ 2)⁻¹ * ‖J (Fᗮ.starProjection u)‖ ^ 2 ≤ ‖Fᗮ.starProjection u‖ ^ 2
    rw [inv_mul_le_iff₀ (by positivity),←mul_pow,sq_le_sq₀ (by positivity) (by positivity)] at a
    --> a : ‖J (Fᗮ.starProjection u)‖ ≤ e / 2 * ‖Fᗮ.starProjection u‖
    simpa using a.trans (mul_le_mul_of_nonneg_left (Fᗮ.norm_starProjection_apply_le u) (by positivity))
  obtain ⟨M,b,a,ha⟩:=eigb (J ∘L J.adjoint) (cJ.comp_clm J.adjoint) fun x y=>
    (J.adjoint_inner_right _ _).symm.trans (J.adjoint_inner_left _ _)
  --> M : Type;  b : HilbertBasis M ℝ E;  a : M → ℝ
  --> ha : ∀ (m : M), (J ∘SL ContinuousLinearMap.adjoint J) (b m) = a m • b m
  have o:=orthonormal_iff_ite.1 b.orthonormal
  --> o : ∀ (i j : M), ⟪b i, b j⟫ = if i = j then 1 else 0
  have cM:Countable M:=by
    refine Pairwise.countable_of_isOpen_disjoint (s:=fun m=>Metric.ball (b m) (1/2)) (fun i j n=>Metric.ball_disjoint_ball ?_) (fun _=>Metric.isOpen_ball) (by simp)
    --> i j : M;  n : i ≠ j  ⊢ 1 / 2 + 1 / 2 ≤ dist (b i) (b j)
    have:=norm_sub_sq_real (b i) (b j)
    --> this : ‖b i - b j‖ ^ 2 = ‖b i‖ ^ 2 - 2 * ⟪b i, b j⟫ + ‖b j‖ ^ 2
    rw [o,if_neg n,b.orthonormal.1,b.orthonormal.1] at this
    --> this : ‖b i - b j‖ ^ 2 = 1 ^ 2 - 2 * 0 + 1 ^ 2
    rw [dist_eq_norm];/-> ⊢ 1 / 2 + 1 / 2 ≤ ‖b i - b j‖ -/ nlinarith [norm_nonneg (b i-b j)]
  let u m:=J.adjoint (b m)
  have ju m:J (u m)=a m•b m:=ha m
  have ui m f:⟪u m,f⟫=⟪b m,J f⟫:=J.adjoint_inner_left _ _
  have nn (s:Finset M) (c:M→ℝ):‖∑ m∈s,c m•u m‖^2=∑ m∈s,c m^2*a m:=by
    rw [←real_inner_self_eq_norm_sq,sum_inner]
    --> ⊢ ∑ i ∈ s, ⟪c i • u i, ∑ m ∈ s, c m • u m⟫ = ∑ m ∈ s, c m ^ 2 * a m
    refine sum_congr rfl fun m hm=>?_
    --> m : M;  hm : m ∈ s  ⊢ ⟪c m • u m, ∑ m ∈ s, c m • u m⟫ = c m ^ 2 * a m
    rw [real_inner_smul_left,ui]
    --> ⊢ c m * ⟪b m, J (∑ m ∈ s, c m • u m)⟫ = c m ^ 2 * a m
    simp [ju,inner_sum,inner_smul_right,o,hm];/-> ⊢ c m * (c m * a m) = c m ^ 2 * a m -/ ring
  have ap m:0≤a m:=by simpa using (sq_nonneg _).trans_eq (nn {m} 1)
  obtain ⟨z,zp,hz⟩:=(Set.countable_univ (α:=M)).exists_pos_forall_sum_le (show (0:ℝ)<0.001 by norm_num)
  --> z : M → ℝ;  zp : ∀ (i : M), 0 < z i;  hz : ∀ (t : Finset M), ↑t ⊆ Set.univ → ∑ i ∈ t, z i ≤ 1e-3
  choose w wp hw using fun m=>h0 _ (zp m)
  --> w : M → ℝ;  wp : ∀ (m : M), w m ≥ 0;  hw : ∀ (m : M), φ (w m) ≤ z m
  refine ⟨M,cM,b,fun m=>if a m=0 then w m else (a m)⁻¹,fun m=>by dsimp only;split_ifs;exacts [wp m,inv_nonneg.2 (ap m)],fun f s=>?_,fun s=>?_⟩
  --> f : H;  s : Finset M
  --> ⊢ ∑ m ∈ s, (fun m => if a m = 0 then w m else (a m)⁻¹) m * ⟪b m, J f⟫ ^ 2 ≤ (fun x => ‖x‖ ^ 2) f
  · have k:=(sq_nonneg _).trans_eq (norm_sub_sq_real (∑ m∈s,(⟪u m,f⟫/a m)•u m) f)
    --> k : 0 ≤ ‖∑ m ∈ s, (⟪u m, f⟫ / a m) • u m‖ ^ 2 - 2 * ⟪∑ m ∈ s, (⟪u m, f⟫ / a m) • u m, f⟫ + ‖f‖ ^ 2
    rw [nn,sum_inner,mul_sum,←sum_sub_distrib,←neg_le_iff_add_nonneg',←sum_neg_distrib] at k
    --> k : ∑ x ∈ s, -((⟪u x, f⟫ / a x) ^ 2 * a x - 2 * ⟪(⟪u x, f⟫ / a x) • u x, f⟫) ≤ ‖f‖ ^ 2
    refine le_trans (sum_le_sum fun m _=>le_of_eq ?_) k
    --> m : M;  x✝ : m ∈ s  ⊢ … = -((⟪u m, f⟫ / a m) ^ 2 * a m - 2 * ⟪(⟪u m, f⟫ / a m) • u m, f⟫)
    rw [real_inner_smul_left,←ui];dsimp only
    --> ⊢ (if a m = 0 then w m else (a m)⁻¹) * ⟪u m, f⟫ ^ 2 = -((⟪u m, f⟫ / a m) ^ 2 * a m - 2 * (⟪u m, f⟫ / a m * ⟪u m, f⟫))
    split_ifs with g
    --> g : a m = 0  ⊢ w m * ⟪u m, f⟫ ^ 2 = -((⟪u m, f⟫ / a m) ^ 2 * a m - 2 * (⟪u m, f⟫ / a m * ⟪u m, f⟫))
    · have:u m=0:=by simpa [g] using nn {m} 1
      simp [this]
    --> g : ¬a m = 0
    --> ⊢ (a m)⁻¹ * ⟪u m, f⟫ ^ 2 = -((⟪u m, f⟫ / a m) ^ 2 * a m - 2 * (⟪u m, f⟫ / a m * ⟪u m, f⟫))
    · field_simp;/-> ⊢ ⟪u m, f⟫ ^ 2 = -(⟪u m, f⟫ ^ 2 * (1 - 2)) -/ ring
  --> s : Finset M  ⊢ ∑ m ∈ s, φ ((fun m => if a m = 0 then w m else (a m)⁻¹) m) ≤ B + 1e-3
  simp only [apply_ite φ,sum_ite]
  --> ⊢ ∑ x ∈ s with a x = 0, φ (w x) + ∑ x ∈ s with ¬a x = 0, φ (a x)⁻¹ ≤ B + 1e-3
  rw [add_comm]
  --> ⊢ ∑ x ∈ s with ¬a x = 0, φ (a x)⁻¹ + ∑ x ∈ s with a x = 0, φ (w x) ≤ B + 1e-3
  refine add_le_add ?_ ((sum_le_sum fun m _=>hw m).trans (hz _ (by simp)))
  --> ⊢ ∑ x ∈ s with ¬a x = 0, φ (a x)⁻¹ ≤ B
  refine (major l hf (fun m=>(a m)⁻¹) φ hφ _ fun t v hv ht=>?_).elim fun u hu=>hu.2.trans (hB u)
  --> t : ℝ;  v : Finset M;  hv : v ⊆ {x ∈ s | ¬a x = 0};  ht : ∀ m ∈ v, (a m)⁻¹ < t  ⊢ #v ≤ #⋯.toFinset
  obtain ⟨F,_,r,k⟩:=h t
  --> F : Submodule ℝ H;  left✝ : FiniteDimensional ℝ ↥F;  r : finrank ℝ ↥F ≤ #⋯.toFinset
  --> k : ∀ u ∈ Fᗮ, t * ‖J u‖ ^ 2 ≤ ‖u‖ ^ 2
  have li:LinearIndepOn ℝ (fun m=>F.orthogonalProjectionOnto (u m)) (v:Set M):=by
    refine linearIndepOn_finset_iff.2 fun c hc m hm=>?_
    --> c : M → ℝ;  hc : ∑ i ∈ v, c i • F.orthogonalProjectionOnto (u i) = 0;  m : M;  hm : m ∈ v  ⊢ c m = 0
    have k:=k (∑ m∈v,c m•u m) (F.orthogonalProjectionOnto_eq_zero_iff.1 (by simpa only [map_sum,map_smul] using hc))
    --> k : t * ‖J (∑ m ∈ v, c m • u m)‖ ^ 2 ≤ ‖∑ m ∈ v, c m • u m‖ ^ 2
    rw [nn,←real_inner_self_eq_norm_sq] at k
    --> k : t * ⟪J (∑ m ∈ v, c m • u m), J (∑ m ∈ v, c m • u m)⟫ ≤ ∑ m ∈ v, c m ^ 2 * a m
    simp only [map_sum,map_smul,ju,smul_smul,b.orthonormal.inner_sum,mul_sum,conj_trivial] at k
    --> k : ∑ i ∈ v, t * (c i * a i * (c i * a i)) ≤ ∑ m ∈ v, c m ^ 2 * a m
    have p i (hi:i∈v):a i<t*a i*a i:=by
      have p:0<a i:=(ap i).lt_of_ne' (mem_filter.1 (hv hi)).2
      have:=(inv_lt_iff_one_lt_mul₀ p).1 (ht i hi)
      --> this : 1 < t * a i
      nlinarith
    by_contra g
    --> g : ¬c m = 0  ⊢ False
    exact k.not_gt (sum_lt_sum (fun i hi=>by nlinarith only [p i hi,sq_nonneg (c i)]) ⟨m,hm,by nlinarith only [p m hm,sq_pos_of_ne_zero g]⟩)
  exact le_trans (by simpa using li.fintype_card_le_finrank) r
lemma spec (hp:∀ t,0<φ t) (J:D→ₗ[ℝ]E) (q:PreInnerProductSpace.Core ℝ D) (hq:∀ f,‖J f‖^2≤q.inner f f)
    (h:∀ t,Good l t fun f=>t*‖J f‖^2≤q.inner f f) : Spec J (fun f=>q.inner f f) φ B := by
  have hf t:{i|l i<t}.Finite:=
    (Filter.eventually_cofinite.1 ((summable_of_sum_le (fun i=>(hp (l i)).le) hB).tendsto_cofinite_zero.eventually (gt_mem_nhds (hp t)))).subset fun i hi=>(hφ (le_of_lt hi)).not_gt
  letI:=InnerProductSpace.Core.toSeminormedAddCommGroup (𝕜:=ℝ) (F:=D)
  letI:InnerProductSpace ℝ D:=InnerProductSpace.ofCore q
  have n (f:D):q.inner f f=‖f‖^2:=real_inner_self_eq_norm_sq f
  let J1:=J.mkContinuous 1 fun f=>by have:=hq f;rw [n] at this;/-> f : D;  this : ‖J f‖ ^ 2 ≤ ‖f‖ ^ 2  ⊢ ‖J f‖ ≤ 1 * ‖f‖ -/ nlinarith [norm_nonneg f]
  let j:D→L[ℝ]UniformSpace.Completion D:=UniformSpace.Completion.toComplL
  have d:DenseRange j:=UniformSpace.Completion.denseRange_coe
  let K:=J1.extend j
  have k f:K (j f)=J f:=J1.extend_eq d (UniformSpace.Completion.isUniformInducing_coe D) f
  have m f:‖j f‖^2=q.inner f f:=by rw [n];congr 1;/-> ⊢ ‖j f‖ = ‖f‖ -/ exact UniformSpace.Completion.norm_coe f
  obtain ⟨M,c,b,e,x,y,z⟩:=spec0 l φ hφ h0 B hB hf K fun t=>by exact codim (H:=UniformSpace.Completion D) j.toLinearMap d l t (hf t) {u|t*‖K u‖^2≤‖u‖^2} (isClosed_le (by fun_prop) (by fun_prop)) (by simpa only [Set.mem_setOf_eq,ContinuousLinearMap.coe_coe,k,m] using h t)
  --> M : Type;  c : Countable M;  b : HilbertBasis M ℝ E;  e : M → ℝ;  x : ∀ (m : M), 0 ≤ e m
  --> y : ∀ (f : UniformSpace.Completion D) (s : Finset M), ∑ m ∈ s, e m * ⟪b m, K f⟫ ^ 2 ≤ (fun x => ‖x‖ ^ 2) f
  --> z : ∀ (s : Finset M), ∑ m ∈ s, φ (e m) ≤ B + 1e-3
  exact ⟨M,c,b,e,x,fun f s=>by simpa only [k,m] using y (j f) s,z⟩
end

end
noncomputable section
open Finset
section
variable {K X Y M N:Type} [RCLike K] [MeasurableSpace X] [MeasurableSpace Y] {μ:Measure X} {ν:Measure Y}
def Par (μ:Measure X) (b:M→X→K) := (∀ m,MemLp (b m) 2 μ) ∧ ∀ f:X→K,MemLp f 2 μ→∑' m,‖∫ x,b m x*f x ∂μ‖ₑ^2=∫⁻ x,‖f x‖ₑ^2 ∂μ
lemma ml2 {f:X→K}:MemLp f 2 μ ↔ AEStronglyMeasurable f μ ∧ ∫⁻ x,‖f x‖ₑ^2 ∂μ<⊤ := by
  rw [MemLp,eLpNorm_lt_top_iff_lintegral_rpow_enorm_lt_top] <;> simp
lemma Par.part [SigmaFinite μ] [SigmaFinite ν] [Countable M] {b:M→X→K} {c:N→Y→K} (hb:Par μ b) (hc:Par ν c) {f:X×Y→K} (hf:MemLp f 2 (μ.prod ν)) :
    (∑' m,∫⁻ y,‖∫ x,b m x*f (x,y) ∂μ‖ₑ^2 ∂ν=∫⁻ p,‖f p‖ₑ^2 ∂μ.prod ν) ∧
    ∀ m,∑' n,‖∫ p,b m p.1*c n p.2*f p ∂μ.prod ν‖ₑ^2=∫⁻ y,‖∫ x,b m x*f (x,y) ∂μ‖ₑ^2 ∂ν := by
  have a m:AEStronglyMeasurable (fun y=>∫ x,b m x*f (x,y) ∂μ) ν:=((hb.1 m).1.comp_fst.mul hf.1).prod_swap.integral_prod_right'
  have e:∑' m,∫⁻ y,‖∫ x,b m x*f (x,y) ∂μ‖ₑ^2 ∂ν=∫⁻ p,‖f p‖ₑ^2 ∂μ.prod ν:=by
    rw [←lintegral_tsum fun m=>(a m).enorm.pow_const 2,lintegral_prod_symm _ (hf.1.enorm.pow_const 2)]
    --> ⊢ ∫⁻ (a : Y), ∑' (i : M), ‖∫ (x : X), b i x * f (x, a) ∂μ‖ₑ ^ 2 ∂ν = ∫⁻ (y : Y), ∫⁻ (x : X), ‖f (x, y)‖ₑ ^ 2 ∂μ ∂ν
    apply lintegral_congr_ae
    --> ⊢ (fun a => ∑' (i : M), ‖∫ (x : X), b i x * f (x, a) ∂μ‖ₑ ^ 2) =ᵐ[ν] fun a => ∫⁻ (x : X), ‖f (x, a)‖ₑ ^ 2 ∂μ
    filter_upwards [hf.1.prodMk_right,hf.norm.integrable_sq.prod_left_ae] with y h g
    --> y : Y;  h : AEStronglyMeasurable (fun x => f (x, y)) μ;  g : Integrable (fun x => ‖f (x, y)‖ ^ 2) μ
    --> ⊢ ∑' (i : M), ‖∫ (x : X), b i x * f (x, y) ∂μ‖ₑ ^ 2 = ∫⁻ (x : X), ‖f (x, y)‖ₑ ^ 2 ∂μ
    exact hb.2 _ ((memLp_two_iff_integrable_sq_norm h).2 g)
  refine ⟨e,fun m=>?_⟩
  --> m : M
  rw [←hc.2 _ (ml2.2 ⟨a m,((ENNReal.le_tsum m).trans e.le).trans_lt (ml2.1 hf).2⟩)]
  --> ⊢ … = ∑' (m_1 : N), ‖∫ (x : Y), c m_1 x * ∫ (x_1 : X), b m x_1 * f (x_1, x) ∂μ ∂ν‖ₑ ^ 2
  congr! 4 with n
  --> n : N
  --> ⊢ ∫ (p : X × Y), b m p.1 * c n p.2 * f p ∂μ.prod ν = ∫ (x : Y), c n x * ∫ (x_1 : X), b m x_1 * f (x_1, x) ∂μ ∂ν
  have:MemLp (fun p:X×Y=>b m p.1*c n p.2) 2 (μ.prod ν):=(memLp_two_iff_integrable_sq_norm ((hb.1 m).1.comp_fst.mul (hc.1 n).1.comp_snd)).2 (by
    --> ⊢ Integrable (fun x => ‖((fun z => b m z.1) * fun z => c n z.2) x‖ ^ 2) (μ.prod ν)
    simpa [mul_pow] using (hb.1 m).norm.integrable_sq.mul_prod (hc.1 n).norm.integrable_sq)
  refine (integral_prod_symm _ (this.integrable_mul hf)).trans ?_
  --> ⊢ ∫ (y : Y), ∫ (x : X), ((fun p => b m p.1 * c n p.2) * f) (x, y) ∂μ ∂ν = …
  simp only [←integral_const_mul,Pi.mul_apply];congr! 4;/-> x✝¹ : Y;  x✝ : X  ⊢ b m x✝ * c n x✝¹ * f (x✝, x✝¹) = c n x✝¹ * (b m x✝ * f (x✝, x✝¹)) -/ ring
lemma mlpi {n} {μ:Fin n→Measure X} [∀ i,SigmaFinite (μ i)] {f:Fin n→X→K} (h:∀ i,MemLp (f i) 2 (μ i)):MemLp (fun x:Fin n→X=>∏ i,f i (x i)) 2 (.pi μ):=by
  refine (memLp_two_iff_integrable_sq_norm (Finset.aestronglyMeasurable_fun_prod _ fun i _=>(h i).1.comp_quasiMeasurePreserving (Measure.quasiMeasurePreserving_eval μ i))).2 ?_
  --> ⊢ Integrable (fun x => ‖∏ i, (f i ∘ Function.eval i) x‖ ^ 2) (Measure.pi μ)
  simpa [prod_pow] using Integrable.fintype_prod fun i=>(h i).norm.integrable_sq
lemma Par.slice [Countable M] {n} {μ:Fin (n+1)→Measure X} [∀ i,SigmaFinite (μ i)] (b:Fin (n+1)→M→X→K) (i) (hb:Par (μ i) (b i))
    (hc:Par (.pi fun j=>μ (i.succAbove j)) fun (k:Fin n→M) x=>∏ j,b (i.succAbove j) (k j) (x j)) {f} (hf:MemLp f 2 (.pi μ)) (w:M→ENNReal) :
    ∑' k:Fin (n+1)→M,w (k i)*‖∫ x,(∏ j,b j (k j) (x j))*f x ∂.pi μ‖ₑ^2=∑' m,w m*∫⁻ y,‖∫ x,b i m x*f (i.insertNth x y) ∂μ i‖ₑ^2 ∂.pi fun j=>μ (i.succAbove j) := by
  have p:=(measurePreserving_piFinSuccAbove μ i).symm
  --> p : MeasurePreserving (⇑(MeasurableEquiv.piFinSuccAbove (fun i => X) i).symm) ((μ i).prod (Measure.pi fun j => μ (i.succAbove j))) (Measure.pi μ)
  rw [←(Fin.insertNthEquiv (fun _=>M) i).tsum_eq,ENNReal.tsum_prod']
  --> ⊢ ∑' (a : M) (b_1 : Fin n → M), w ((Fin.insertNthEquiv (fun x => M) i) (a, b_1) i) * ‖∫ (x : Fin (n + 1) → X), (∏ j, b j ((Fin.insertNthEquiv (fun x => M) i) (a, b_1) j) (x j)) * f x ∂Measure.pi μ‖ₑ ^ 2 = …
  refine tsum_congr fun m=>Eq.trans ?_ (congrArg (w m*·) ((hb.part hc (hf.comp_measurePreserving p)).2 m))
  --> m : M  ⊢ (long)
  simp only [←p.integral_comp']
  simp [Fin.prod_univ_succAbove _ i,ENNReal.tsum_mul_left,Fin.insertNthEquiv]
lemma Par.pi [Countable M] {n} {μ:Fin n→Measure X} [∀ i,SigmaFinite (μ i)] {b:Fin n→M→X→K} (h:∀ i,Par (μ i) (b i)):
    Par (.pi μ) fun (k:Fin n→M) x=>∏ j,b j (k j) (x j) := by
  induction n with
  | zero=>
    --> μ : Fin 0 → Measure X;  b : Fin 0 → M → X → K;  h : ∀ (i : Fin 0), Par (μ i) (b i)
    refine ⟨fun k=>mlpi fun i=>(h i).1 _,fun f hf=>?_⟩
    --> f : (Fin 0 → X) → K;  hf : MemLp f 2 (Measure.pi μ)
    --> ⊢ ∑' (m : Fin 0 → M), ‖∫ (x : Fin 0 → X), (fun k x => ∏ j, b j (k j) (x j)) m x * f x ∂Measure.pi μ‖ₑ ^ 2 = ∫⁻ (x : Fin 0 → X), ‖f x‖ₑ ^ 2 ∂Measure.pi μ
    simp [Measure.pi_of_empty μ default]
  | succ n ih=>
    --> ih : ∀ {μ : Fin n → Measure X} [∀ (i : Fin n), SigmaFinite (μ i)] {b : Fin n → M → X → K}, (∀ (i : Fin n), Par (μ i) (b i)) → Par (Measure.pi μ) fun k x => ∏ j, b j (k j) (x j)
    --> μ : Fin (n + 1) → Measure X;  b : Fin (n + 1) → M → X → K;  h : ∀ (i : Fin (n + 1)), Par (μ i) (b i)
    refine ⟨fun k=>mlpi fun i=>(h i).1 _,fun f hf=>?_⟩
    --> f : (Fin (n + 1) → X) → K;  hf : MemLp f 2 (Measure.pi μ)
    --> ⊢ ∑' (m : Fin (n + 1) → M), ‖∫ (x : Fin (n + 1) → X), (fun k x => ∏ j, b j (k j) (x j)) m x * f x ∂Measure.pi μ‖ₑ ^ 2 = ∫⁻ (x : Fin (n + 1) → X), ‖f x‖ₑ ^ 2 ∂Measure.pi μ
    have c:=ih fun j=>h (Fin.succAbove 0 j)
    --> c : Par (Measure.pi fun j => μ (Fin.succAbove 0 j)) fun k x => ∏ j, b (Fin.succAbove 0 j) (k j) (x j)
    have p:=(measurePreserving_piFinSuccAbove μ 0).symm
    --> p : MeasurePreserving (⇑(MeasurableEquiv.piFinSuccAbove (fun i => X) 0).symm) ((μ 0).prod (Measure.pi fun j => μ (Fin.succAbove 0 j))) (Measure.pi μ)
    have:=Par.slice b 0 (h 0) c hf fun _=>1
    --> this : ∑' (k : Fin (n + 1) → M), 1 * ‖∫ (x : Fin (n + 1) → X), (∏ j, b j (k j) (x j)) * f x ∂Measure.pi μ‖ₑ ^ 2 = ∑' (m : M), 1 * ∫⁻ (y : Fin n → X), ‖∫ (x : X), b 0 m x * f (Fin.insertNth 0 x y) ∂μ 0‖ₑ ^ 2 ∂Measure.pi fun j => μ (Fin.succAbove 0 j)
    simp only [one_mul] at this
    --> this : ∑' (k : Fin (n + 1) → M), … = ∑' (m : M), …
    exact this.trans (((h 0).part c (hf.comp_measurePreserving p)).1.trans (p.lintegral_comp_emb (MeasurableEquiv.measurableEmbedding _) (‖f ·‖ₑ^2)))
lemma en2 (x:K):‖x‖ₑ^2=.ofReal (‖x‖^2):=by simp
lemma hsE {f:M→ℝ} {a:ℝ} (p:∀ m,0≤f m) (q:0≤a):HasSum f a ↔ ∑' m,ENNReal.ofReal (f m)=.ofReal a:=by
  refine ⟨fun h=>by rw [←ENNReal.ofReal_tsum_of_nonneg p h.summable,h.tsum_eq],fun h=>?_⟩
  have:=ENNReal.hasSum_toReal (h.trans_ne ENNReal.ofReal_ne_top)
  rw [←ENNReal.tsum_toReal_eq (by simp),h] at this
  simpa [p,q] using this
lemma parE {f:X→K} (h:MemLp f 2 μ) {c:M→K}:HasSum (‖c ·‖^2) (∫ x,‖f x‖^2 ∂μ) ↔ ∑' m,‖c m‖ₑ^2=∫⁻ x,‖f x‖ₑ^2 ∂μ:=by
  simp only [en2]
  --> ⊢ … ↔ ∑' (m : M), ENNReal.ofReal (‖c m‖ ^ 2) = ∫⁻ (x : X), ENNReal.ofReal (‖f x‖ ^ 2) ∂μ
  rw [hsE (fun _=>by positivity) (by positivity),ofReal_integral_eq_lintegral_ofReal h.norm.integrable_sq (.of_forall fun _=>sq_nonneg _)]
lemma Par.sum {b:M→X→K} (h:Par μ b) {f:X→K} (g:MemLp f 2 μ):HasSum (fun m=>‖∫ x,b m x*f x ∂μ‖^2) (∫ x,‖f x‖^2 ∂μ):=(parE g).2 (h.2 f g)
lemma inn1 (b:Lp ℝ 2 μ) {f:X→ℝ} (h:MemLp f 2 μ):inner ℝ b h.toLp=∫ x,b x*f x ∂μ:=
  integral_congr_ae (h.coeFn_toLp.mono fun x e=>by simp [e,mul_comm])
lemma inn2 {b f:X→ℝ} (g:MemLp b 2 μ) (h:MemLp f 2 μ):inner ℝ g.toLp h.toLp=∫ x,b x*f x ∂μ:=
  (inn1 _ h).trans (integral_congr_ae (g.coeFn_toLp.mono fun x e=>by simp [e]))
lemma parH (b:HilbertBasis M ℝ (Lp ℝ 2 μ)):Par μ fun m x=>b m x:=
  ⟨fun _=>Lp.memLp _,fun f h=>(parE h).1 (by
    --> ⊢ HasSum (fun x => ‖∫ (x_1 : X), (fun m x => ↑↑(b m) x) x x_1 * f x_1 ∂μ‖ ^ 2) (∫ (x : X), ‖f x‖ ^ 2 ∂μ)
    have:=b.hasSum_inner_mul_inner h.toLp h.toLp
    --> this : HasSum (fun i => inner ℝ (MemLp.toLp f h) (b i) * inner ℝ (b i) (MemLp.toLp f h)) (inner ℝ (MemLp.toLp f h) (MemLp.toLp f h))
    simp only [real_inner_comm (b _),inn2] at this
    --> this : HasSum (fun i => inner ℝ (b i) (MemLp.toLp f h) * inner ℝ (b i) (MemLp.toLp f h)) (∫ (x : X), f x * f x ∂μ)
    simpa [inn1,sq] using this)⟩
end
abbrev Cf (n:ℕ):=Fin n→Space
def SG (n u:ℕ):Subgroup (Equiv.Perm (Fin n)) where
  carrier:={s|∀ i,(s i).val<u ↔ i.val<u}
  one_mem':=by simp
  mul_mem' a b i:=(a _).trans (b i)
  inv_mem' {s} a i:=by simpa using (a (s⁻¹ i)).symm
instance (n u:ℕ):Fintype (SG n u):=Fintype.ofFinite _
def gc (n u:ℕ):ℝ:=Fintype.card (SG n u)
lemma gcp (n u):0<gc n u:=Nat.cast_pos.2 Fintype.card_pos
def sg {n} (s:Equiv.Perm (Fin n)):ℝ:=(s.sign:ℤ)
lemma sg2 {n} (s:Equiv.Perm (Fin n)):sg s*sg s=1:=by rcases Int.units_eq_one_or s.sign with h|h <;> simp [sg,h]
lemma sgw {n} (s:Equiv.Perm (Fin n)) {i j} (h:i≠j):sg (s*Equiv.swap i j)= -sg s:=by simp [sg,h]
lemma swm {n u} {i j:Fin n} (h:i.val<u ↔ j.val<u):Equiv.swap i j∈SG n u:=fun k=>by grind
lemma pauliG {n u} {f:Cf n→ℝ} (h:Pauli u f) (s) (hs:s∈SG n u) (x:Cf n):f (x∘s)=sg s*f x:=by
  induction' e:s.support.card using Nat.strong_induction_on with m ih generalizing s x
  --> m : ℕ;  ih : ∀ m_1 < m, ∀ s ∈ SG n u, ∀ (x : Cf n), #s.support = m_1 → f (x ∘ ⇑s) = sg s * f x
  --> e : #s.support = m
  by_cases z:s=1
  --> z : s = 1
  · simp [z,sg]
  --> z : ¬s = 1
  obtain ⟨i,hi⟩:∃ i,s i≠i:=by contrapose! z;/-> z : ∀ (i : Fin n), s i = i  ⊢ s = 1 -/ exact Equiv.ext z
  have:=ih _ (e ▸ Equiv.Perm.card_support_swap_mul hi) _ (mul_mem (swm (hs i).symm) hs) (x∘Equiv.swap i (s i)) rfl
  --> this : f ((x ∘ ⇑(Equiv.swap i (s i))) ∘ ⇑(Equiv.swap i (s i) * s)) = sg (Equiv.swap i (s i) * s) * f (x ∘ ⇑(Equiv.swap i (s i)))
  rw [h _ _ hi.symm (hs i).symm] at this
  --> this : f ((x ∘ ⇑(Equiv.swap i (s i))) ∘ ⇑(Equiv.swap i (s i) * s)) = sg (Equiv.swap i (s i) * s) * -f x
  simpa [sg,hi.symm,Function.comp_def] using this
def pr {n} (f:Fin n→Space→ℝ) (x:Cf n):=∏ i,f i (x i)
def sl {n} (u) (f:Fin n→Space→ℝ) (x:Cf n):=∑ s:SG n u,sg s.1*pr (fun i=>f (s.1 i)) x
lemma prG {n u} {f:Cf n→ℝ} (h:Pauli u f) (b:Fin n→Space→ℝ) (s:SG n u):∫ x,pr (fun i=>b (s.1 i)) x*f x=sg s.1*∫ x,pr b x*f x:=by
  rw [←(volume_measurePreserving_piCongrLeft (fun _=>Space) s.1).symm.integral_comp',←integral_const_mul]
  --> ⊢ ∫ (x : Fin n → Space), pr (fun i => b (↑s i)) ((MeasurableEquiv.piCongrLeft (fun x => Space) ↑s).symm x) * f ((MeasurableEquiv.piCongrLeft (fun x => Space) ↑s).symm x) = ∫ (a : Cf n), sg ↑s * (pr b a * f a)
  congr 1;ext x
  --> x : Fin n → Space  ⊢ … = sg ↑s * (pr b x * f x)
  change (∏ i,b (s.1 i) (x (s.1 i)))*f (x∘s.1)=_
  --> ⊢ (∏ i, b (↑s i) (x (↑s i))) * f (x ∘ ⇑↑s) = sg ↑s * (pr b x * f x)
  rw [pauliG h _ s.2,Equiv.prod_comp s.1 fun i=>b i (x i),pr];/-> ⊢ (∏ i, b i (x i)) * (sg ↑s * f x) = sg ↑s * ((∏ i, b i (x i)) * f x) -/ ring
lemma prpr {n} (a b:Fin n→Space→ℝ):∫ x,pr a x*pr b x=∏ i,∫ x,a i x*b i x:=by
  simp only [pr,←prod_mul_distrib];exact integral_fintype_prod_volume_eq_prod fun i x=>a i x*b i x
def ON {n} (u) (b:Fin n→Space→ℝ):=∀ i j:Fin n,(i.val<u ↔ j.val<u)→∫ x,b i x*b j x=if i=j then 1 else 0
lemma ON.g {n u} {b:Fin n→Space→ℝ} (o:ON u b) (s t:SG n u) (i):∫ x,b (s.1 i) x*b (t.1 i) x=if s.1 i=t.1 i then 1 else 0:=o _ _ ((s.2 i).trans (t.2 i).symm)
lemma slP {n} (u) (b:Fin n→Space→ℝ):Pauli u (sl u b):=by
  intro i j h g x
  --> i j : Fin n;  h : i ≠ j;  g : ↑i < u ↔ ↑j < u;  x : Fin n → Space
  --> ⊢ sl u b (x ∘ ⇑(Equiv.swap i j)) = -sl u b x
  rw [sl,sl,←sum_neg_distrib,←Equiv.sum_comp (Equiv.mulRight (⟨_,swm g⟩:SG n u))]
  --> ⊢ ∑ i_1, sg ↑((Equiv.mulRight ⟨Equiv.swap i j, ⋯⟩) i_1) * pr (fun i_2 => b (↑((Equiv.mulRight ⟨Equiv.swap i j, ⋯⟩) i_1) i_2)) (x ∘ ⇑(Equiv.swap i j)) = ∑ x_1, -(sg ↑x_1 * pr (fun i => b (↑x_1 i)) x)
  refine sum_congr rfl fun s _=>?_
  --> s : ↥(SG n u);  x✝ : s ∈ univ
  --> ⊢ sg ↑(… s) * pr (fun i_1 => b (↑(… s) i_1)) (x ∘ ⇑(Equiv.swap i j)) = -(sg ↑s * pr (fun i => b (↑s i)) x)
  rw [←neg_mul];congr 1
  --> ⊢ sg ↑((Equiv.mulRight ⟨Equiv.swap i j, ⋯⟩) s) = -sg ↑s
  · exact sgw _ h
  --> ⊢ … = pr (fun i => b (↑s i)) x
  · exact Equiv.prod_comp (Equiv.swap i j) fun k=>b (s.1 k) (x k)
lemma prL {n} {b:Fin n→Space→ℝ} (h:∀ i,MemLp (b i) 2):MemLp (pr b) 2:=mlpi h
lemma slL {n} (u) {b:Fin n→Space→ℝ} (h:∀ i,MemLp (b i) 2):MemLp (sl u b) 2:=memLp_finset_sum _ fun s _=>(prL fun _=>h _).const_mul _
lemma slI {n u} {b:Fin n→Space→ℝ} (h:∀ i,MemLp (b i) 2) {f:Cf n→ℝ} (p:Pauli u f) (l:MemLp f 2):∫ x,sl u b x*f x=gc n u*∫ x,pr b x*f x:=by
  simp only [sl,sum_mul,mul_assoc]
  --> ⊢ ∫ (x : Cf n), ∑ x_1, sg ↑x_1 * (pr (fun i => b (↑x_1 i)) x * f x) = gc n u * ∫ (x : Cf n), pr b x * f x
  rw [integral_finset_sum _ fun s _=>by exact ((prL fun _=>h _).integrable_mul l).const_mul _]
  --> ⊢ ∑ i, ∫ (a : Cf n), sg ↑i * (pr (fun i_1 => b (↑i i_1)) a * f a) = gc n u * ∫ (x : Cf n), pr b x * f x
  simp only [integral_const_mul,prG p]
  --> ⊢ ∑ x, sg ↑x * (sg ↑x * ∫ (x : Cf n), pr b x * f x) = gc n u * ∫ (x : Cf n), pr b x * f x
  simp [←mul_assoc,sg2,gc]
lemma slN {n u} {b:Fin n→Space→ℝ} (h:∀ i,MemLp (b i) 2) (o:ON u b):∫ x,sl u b x*sl u b x=gc n u:=by
  rw [slI h (slP u b) (slL u h)]
  --> ⊢ gc n u * ∫ (x : Cf n), pr b x * sl u b x = gc n u
  simp only [sl,mul_sum,mul_left_comm (pr b _)]
  --> ⊢ gc n u * ∫ (x : Cf n), ∑ x_1, sg ↑x_1 * (pr b x * pr (fun i => b (↑x_1 i)) x) = gc n u
  rw [integral_finset_sum _ fun s _=>by exact ((prL h).integrable_mul (prL fun _=>h _)).const_mul _]
  --> ⊢ gc n u * ∑ i, ∫ (a : Cf n), sg ↑i * (pr b a * pr (fun i_1 => b (↑i i_1)) a) = gc n u
  have (s:SG n u):∫ x,pr b x*pr (fun i=>b (s.1 i)) x=if 1=s then 1 else 0:=by
    rw [prpr,prod_congr rfl fun i _=>o _ _ (s.2 i).symm]
    --> ⊢ (∏ i, if i = ↑s i then 1 else 0) = if 1 = s then 1 else 0
    simp [prod_boole,Subtype.ext_iff,Equiv.ext_iff]
  simp [integral_const_mul,this,sg]
lemma fermi {n u p} {M:Type} (b:M→Lp ℝ 2 (volume:Measure Space)) (o:Orthonormal ℝ b) (f:Fin p→Cf n→ℝ) (l:∀ a,MemLp (f a) 2) (P:∀ a,Pauli u (f a))
    (of:Orthonormal ℝ fun a=>(l a).toLp) (z:M→ℝ) (zp:∀ m,0≤z m) (B) (hB:∀ s,∏ m∈s,(1+z m)≤B) (S:Finset (Fin n→M)):
    ∑ k∈S,(∏ i,z (k i))*∑ a,(∫ x,pr (fun i=>b (k i)) x*f a x)^2≤B^2:=by
  classical
  let c (k:Fin n→M) (i:Fin n):=(decide (i.val<u),k i)
  have gp:=gcp n u
  --> gp : 0 < gc n u
  have A k:∑ a,(∫ x,pr (fun i=>b (k i)) x*f a x)^2≤ if (c k).Injective then (gc n u)⁻¹ else 0:=by
    split_ifs with h
    --> h : Function.Injective (c k)
    --> ⊢ ∑ a, (∫ (x : Cf n), pr (fun i => ↑↑(b (k i))) x * f a x) ^ 2 ≤ (gc n u)⁻¹
    · have m i:=Lp.memLp (b (k i))
      --> m : ∀ (i : Fin n), MemLp (↑↑(b (k i))) 2 volume
      have oo:ON u fun i=>b (k i):=fun i j e=>by
        --> i j : Fin n;  e : ↑i < u ↔ ↑j < u
        --> ⊢ ∫ (x : Space), (fun i => ↑↑(b (k i))) i x * (fun i => ↑↑(b (k i))) j x = if i = j then 1 else 0
        rw [←inn2 (m i) (m j)];/-> ⊢ inner ℝ (MemLp.toLp ↑↑(b (k i)) ⋯) (MemLp.toLp ↑↑(b (k j)) ⋯) = if i = j then 1 else 0 -/ simp [orthonormal_iff_ite.1 o,←h.eq_iff,c,e]
      have:=of.sum_inner_products_le (s:=univ) (slL u m).toLp
      --> this : ∑ i, ‖inner ℝ (MemLp.toLp (f i) ⋯) (MemLp.toLp (sl u fun i => ↑↑(b (k i))) ⋯)‖ ^ 2 ≤ ‖MemLp.toLp (sl u fun i => ↑↑(b (k i))) ⋯‖ ^ 2
      rw [←real_inner_self_eq_norm_sq,inn2,slN m oo] at this
      --> this : ∑ i, ‖inner ℝ (MemLp.toLp (f i) ⋯) (MemLp.toLp (sl u fun i => ↑↑(b (k i))) ⋯)‖ ^ 2 ≤ gc n u
      simp only [real_inner_comm (slL u m).toLp] at this
      --> this : ∑ x, ‖inner ℝ (MemLp.toLp (sl u fun i => ↑↑(b (k i))) ⋯) (MemLp.toLp (f x) ⋯)‖ ^ 2 ≤ gc n u
      simp only [inn2,slI m (P _) (l _),Real.norm_eq_abs,sq_abs,mul_pow,←mul_sum] at this
      --> this : gc n u ^ 2 * ∑ i, (∫ (x : Cf n), pr (fun i => ↑↑(b (k i))) x * f i x) ^ 2 ≤ gc n u
      rw [←one_div,le_div_iff₀ gp];/-> ⊢ (∑ a, (∫ (x : Cf n), pr (fun i => ↑↑(b (k i))) x * f a x) ^ 2) * gc n u ≤ 1 -/ nlinarith
    --> h : ¬Function.Injective (c k)  ⊢ ∑ a, (∫ (x : Cf n), pr (fun i => ↑↑(b (k i))) x * f a x) ^ 2 ≤ 0
    · obtain ⟨i,j,e,d⟩:=Function.not_injective_iff.1 h
      --> i j : Fin n;  e : c k i = c k j;  d : i ≠ j
      simp only [c,Prod.mk.injEq,decide_eq_decide] at e
      --> e : (↑i < u ↔ ↑j < u) ∧ k i = k j
      refine sum_nonpos fun a _=>?_
      --> a : Fin p;  x✝ : a ∈ univ
      have:=prG (P a) (fun i=>b (k i)) ⟨_,swm e.1⟩
      --> this : ∫ (x : Cf n), pr (fun i_1 => ↑↑(b (k (↑⟨Equiv.swap i j, ⋯⟩ i_1)))) x * f a x = sg ↑⟨Equiv.swap i j, ⋯⟩ * ∫ (x : Cf n), pr (fun i => ↑↑(b (k i))) x * f a x
      have w t:k (Equiv.swap i j t)=k t:=Equiv.apply_swap_eq_self e.2 t
      simp [w,sg,d] at this
      --> this : ∫ (x : Cf n), pr (fun i => ↑↑(b (k i))) x * f a x = -∫ (x : Cf n), pr (fun i => ↑↑(b (k i))) x * f a x
      nlinarith
  let T:=S.filter fun k=>(c k).Injective
  let U:=S.biUnion fun k=>univ.image k
  calc _≤∑ k∈T,(∏ i,z (k i))*(gc n u)⁻¹:=by
        rw [sum_filter];refine sum_le_sum fun k _=>?_
        --> k : Fin n → M;  x✝ : k ∈ S  ⊢ … ≤ if Function.Injective (c k) then (∏ i, z (k i)) * (gc n u)⁻¹ else 0
        simpa using mul_le_mul_of_nonneg_left (A k) (prod_nonneg (s:=univ) fun i _=>zp (k i))
    _≤∑ t∈((univ:Finset Bool)×ˢU).powerset,∏ m∈t,z m.2:=by
        rw [←sum_fiberwise_of_maps_to (g:=fun k=>univ.image (c k)) (t:=(univ×ˢU).powerset) (fun k hk=>mem_powerset.2 (image_subset_iff.2 fun i _=>mem_product.2 ⟨mem_univ _,mem_biUnion.2 ⟨k,(mem_filter.1 hk).1,by simp [c]⟩⟩))]
        --> ⊢ ∑ j ∈ (univ ×ˢ U).powerset, ∑ i ∈ {k ∈ S | Function.Injective (c k)} with image (c i) univ = j, (∏ i_1, z (i i_1)) * (gc n u)⁻¹ ≤ …
        refine sum_le_sum fun t _=>?_
        --> t : Finset (Bool × M);  x✝ : t ∈ (univ ×ˢ U).powerset
        --> ⊢ ∑ i ∈ {k ∈ S | Function.Injective (c k)} with image (c i) univ = t, (∏ i_1, z (i i_1)) * (gc n u)⁻¹ ≤ ∏ m ∈ t, z m.2
        set W:=T.filter fun k=>univ.image (c k)=t
        --> ⊢ ∑ i ∈ W, (∏ i_1, z (i i_1)) * (gc n u)⁻¹ ≤ ∏ m ∈ t, z m.2
        have w k (h:k∈W):(c k).Injective ∧ univ.image (c k)=t:=⟨(mem_filter.1 (mem_filter.1 h).1).2,(mem_filter.1 h).2⟩
        rw [sum_congr rfl (g:=fun _=>(∏ m∈t,z m.2)*(gc n u)⁻¹) fun k h=>by rw [←(w k h).2,prod_image (w k h).1.injOn],sum_const,nsmul_eq_mul,←mul_assoc,mul_inv_le_iff₀ gp,mul_comm]
        --> ⊢ (∏ m ∈ t, z m.2) * ↑(#W) ≤ (∏ m ∈ t, z m.2) * gc n u
        refine mul_le_mul_of_nonneg_left (Nat.cast_le.2 ?_) (prod_nonneg fun _ _=>zp _)
        --> ⊢ #W ≤ Fintype.card ↥(SG n u)
        rcases W.eq_empty_or_nonempty with h|⟨k,h⟩
        --> h : W = ∅
        · simp [h]
        --> k : Fin n → M;  h : k ∈ W
        refine card_le_card_of_surjOn (s:=univ) (fun s:SG n u=>k∘s.1) fun j g=>?_
        --> j : Fin n → M;  g : j ∈ ↑W  ⊢ j ∈ (fun s => k ∘ ⇑↑s) '' ↑univ
        have e i:∃ v,c k v=c j i:=by
          have:c j i∈univ.image (c k):=by rw [(w k h).2,←(w j g).2];/-> ⊢ c j i ∈ image (c j) univ -/ simp
          simpa using this
        choose s e using e
        --> s : Fin n → Fin n;  e : ∀ (i : Fin n), c k (s i) = c j i
        have inj:s.Injective:=fun a b q=>(w j g).1 (by rw [←e,←e,q])
        exact ⟨⟨.ofBijective s inj.bijective_of_finite,fun i=>decide_eq_decide.1 (congrArg Prod.fst (e i))⟩,by simp,funext fun i=>congrArg Prod.snd (e i)⟩
    _≤_:=by
        rw [←prod_one_add,prod_product]
        --> ⊢ ∏ x, ∏ y ∈ U, (1 + z (x, y).2) ≤ B ^ 2
        simpa using pow_le_pow_left₀ (prod_nonneg fun m _=>by linarith [zp m]) (hB U) 2
lemma jens {M:Type} {p e:M→ℝ} {E:ℝ} (pp:∀ m,0≤p m) (ep:∀ m,0≤e m) (h:HasSum p 1) (g:∀ s,∑ m∈s,e m*p m≤E) (c:ℝ):
    ∃ w,HasSum (fun m=>Real.exp (10*(c-e m))*p m) w ∧ Real.exp (10*(c-E))≤w:=by
  have a:Summable fun m=>Real.exp (10*(c-e m))*p m:=(h.summable.mul_left (Real.exp (10*c))).of_nonneg_of_le (fun m=>by have:=pp m;positivity) fun m=>by have:=pp m;gcongr;/-> m : M;  this : 0 ≤ p m  ⊢ c - e m ≤ c -/ linarith [ep m]
  have b:=summable_of_sum_le (fun m=>mul_nonneg (ep m) (pp m)) g
  --> b : Summable fun m => e m * p m
  have d:=b.tsum_le_of_sum_le g
  --> d : ∑' (i : M), e i * p i ≤ E
  refine ⟨_,a.hasSum,le_trans ?_ (hasSum_le (fun m=>?_) (((h.mul_left (1+10*E)).sub (b.hasSum.mul_left 10)).mul_left (Real.exp (10*(c-E)))) a.hasSum)⟩
  --> ⊢ Real.exp (10 * (c - E)) ≤ Real.exp (10 * (c - E)) * ((1 + 10 * E) * 1 - 10 * ∑' (b : M), e b * p b)
  · nlinarith [Real.exp_pos (10*(c-E))]
  --> m : M
  --> ⊢ Real.exp (10 * (c - E)) * ((1 + 10 * E) * p m - 10 * (e m * p m)) ≤ Real.exp (10 * (c - e m)) * p m
  · rw [show 10*(c-e m)=10*(c-E)+10*(E-e m) by ring,Real.exp_add]
    --> ⊢ … ≤ Real.exp (10 * (c - E)) * Real.exp (10 * (E - e m)) * p m
    nlinarith [mul_le_mul_of_nonneg_left (Real.add_one_le_exp (10*(E-e m))) (mul_nonneg (Real.exp_pos (10*(c-E))).le (pp m))]

end
noncomputable section
open Finset
abbrev Sm {X:Type} [NormedAddCommGroup X] [NormedSpace ℝ X] (f:X→ℝ):=ContDiff ℝ (⊤:ℕ∞) f
def dd (k:Fin 3) (f:Space→ℝ) (x:Space):=fderiv ℝ f x (EuclideanSpace.single k 1)
section
variable {X:Type} [NormedAddCommGroup X] [NormedSpace ℝ X] {f g:X→ℝ}
lemma smD (h:Sm f) (x):HasFDerivAt f (fderiv ℝ f x) x:=(h.differentiable (by simp) x).hasFDerivAt
lemma smF (h:Sm f):ContDiff ℝ (⊤:ℕ∞) (fderiv ℝ f):=h.fderiv_right (by simp)
def Ts (f:X→ℝ):=Sm f ∧ HasCompactSupport f
lemma Ts.d (h:Ts f) (v):Ts fun x=>fderiv ℝ f x v:=⟨(smF h.1).clm_apply contDiff_const,h.2.fderiv_apply ℝ v⟩
lemma Ts.mul (h:Ts f) (k:Ts g):Ts fun x=>f x*g x:=⟨h.1.mul k.1,h.2.mul_right⟩
lemma Ts.sq (h:Ts f):Ts fun x=>f x^2:=by simpa only [pow_two] using h.mul h
variable [MeasureSpace X] [BorelSpace X] [IsFiniteMeasureOnCompacts (volume:Measure X)]
lemma Ts.i (h:Ts f):Integrable f:=h.1.continuous.integrable_of_hasCompactSupport h.2
lemma Ts.l (h:Ts f):MemLp f 2:=h.1.continuous.memLp_of_hasCompactSupport h.2
lemma Ts.v (h:Ts f) (v:LocallyIntegrable g):Integrable fun x=>g x*f x:=v.integrable_smul_right_of_hasCompactSupport h.1.continuous h.2
end
lemma Ts.k {f} (h:Ts f) (k):Ts (dd k f):=h.d _
lemma inI {n} (i:Fin (n+1)) {f:Cf (n+1)→ℝ} (h:Integrable f):Integrable (fun p:Space×Cf n=>f (i.insertNth p.1 p.2)) (volume.prod volume):=
  (volume_preserving_piFinSuccAbove (fun _=>Space) i).symm.integrable_comp_of_integrable h
lemma inE {n} (i:Fin (n+1)) {f:Cf (n+1)→ℝ} (h:Integrable f):∫ x,f x=∫ y:Cf n,∫ z:Space,f (i.insertNth z y):=
  ((volume_preserving_piFinSuccAbove (fun _=>Space) i).symm.integral_comp' f).symm.trans (integral_prod_symm _ (inI i h))
lemma locC {n} (i:Fin (n+1)) {V:Space→ℝ} (h:LocallyIntegrable V) (c:Cf n→Space) (hc:Continuous c):LocallyIntegrable fun x:Cf (n+1)=>V (x i-c fun j=>x (i.succAbove j)):=by
  refine locallyIntegrable_iff.2 fun K k=>?_
  --> K : Set (Cf (n + 1));  k : IsCompact K
  --> ⊢ IntegrableOn (fun x => V (x i - c fun j => x (i.succAbove j))) K volume
  let F (x:Cf (n+1)):Cf n×Space:=(fun j=>x (i.succAbove j),x i-c fun j=>x (i.succAbove j))
  have m:MeasurePreserving F volume (volume.prod volume):=
    ((MeasurePreserving.id volume).skew_product (g:=fun y (z:Space)=>z-c y) (by fun_prop) (.of_forall fun y=>map_sub_right_eq_self volume _)).comp (Measure.measurePreserving_swap.comp (volume_preserving_piFinSuccAbove (fun _=>Space) i))
  have a:=k.image (f:=fun x=>(F x).1) (by fun_prop)
  --> a : IsCompact ((fun x => (F x).1) '' K)
  have b:=k.image (f:=fun x=>(F x).2) (by fun_prop)
  --> b : IsCompact ((fun x => (F x).2) '' K)
  have:=isFiniteMeasure_restrict.2 (a.measure_ne_top (μ:=volume))
  --> this : IsFiniteMeasure (volume.restrict ((fun x => (F x).1) '' K))
  have d:=Integrable.comp_snd (h.integrableOn_isCompact b) (volume.restrict ((fun x=>(F x).1) '' K))
  --> d : Integrable (fun x => V x.2) ((volume.restrict ((fun x => (F x).1) '' K)).prod (volume.restrict ((fun x => (F x).2) '' K)))
  rw [Measure.prod_restrict] at d
  --> d : Integrable (fun x => V x.2) ((volume.prod volume).restrict (((fun x => (F x).1) '' K) ×ˢ ((fun x => (F x).2) '' K)))
  exact IntegrableOn.mono_set ((m.restrict_preimage (a.measurableSet.prod b.measurableSet)).integrable_comp_of_integrable d) fun x h=>⟨⟨x,h,rfl⟩,x,h,rfl⟩
lemma loc1 {n} (i:Fin (n+1)) {V:Space→ℝ} (h:LocallyIntegrable V):LocallyIntegrable fun x:Cf (n+1)=>V (x i):=by simpa using locC i h (fun _=>0) continuous_const
lemma locN (z:ℝ) (a:Space):LocallyIntegrable fun x=>z/‖x-a‖ := …  -- left out, as it's proved elsewhere
lemma loc2 {n} (i j:Fin (n+1)) (h:j≠i):LocallyIntegrable fun x:Cf (n+1)=>1/‖x i-x j‖:=by
  obtain ⟨k,rfl⟩:=Fin.exists_succAbove_eq h
  --> k : Fin n;  h : i.succAbove k ≠ i
  --> ⊢ LocallyIntegrable (fun x => 1 / ‖x i - x (i.succAbove k)‖) volume
  simpa using locC i (locN 1 0) (· k) (by fun_prop)
def DD:Submodule ℝ (Space→ℝ) where
  carrier:={f|Ts f ∧ ∀ x∉region,f x=0}
  zero_mem':=⟨⟨contDiff_const,.zero⟩,by simp⟩
  add_mem' a b:=⟨⟨a.1.1.add b.1.1,a.1.2.add b.1.2⟩,fun x h=>by simp [a.2 x h,b.2 x h]⟩
  smul_mem' c f a:=⟨⟨a.1.1.const_smul c,a.1.2.mul_left⟩,fun x h=>by simp [a.2 x h]⟩
lemma ts (f:DD):Ts f.1:=f.2.1
lemma ddA (k) (f g:DD) (x):dd k (f.1+g.1) x=dd k f x+dd k g x:=by simp [dd,((smD (ts f).1 x).add (smD (ts g).1 x)).fderiv]
lemma ddS (k) (c:ℝ) (f:DD) (x):dd k (c•f.1) x=c*dd k f x:=by simp [dd,((smD (ts f).1 x).const_smul c).fderiv]
def JJ:DD→ₗ[ℝ]Lp ℝ 2 (volume:Measure Space) where
  toFun f:=(ts f).l.toLp
  map_add' _ _:=rfl
  map_smul' _ _:=rfl
lemma JJn (f):‖JJ f‖^2=∫ x,f.1 x^2:=by rw [←real_inner_self_eq_norm_sq];simp only [sq];/-> ⊢ inner ℝ (JJ f) (JJ f) = ∫ (x : Space), ↑f x * ↑f x -/ exact inn2 (ts f).l (ts f).l
def qq (V f:Space→ℝ):=(∑ k,∫ x,dd k f x^2)/2+∫ x,V x*f x^2
lemma specV {I:Type} (l:I→ℝ) (φ:ℝ→ℝ) (hφ:Antitone φ) (h0:∀ e>0,∃ t≥0,φ t≤e) (B:ℝ) (hB:∀ s,∑ i∈s,φ (l i)≤B) (hp:∀ t,0<φ t) (l1:∀ i,1≤l i)
    {V} (v:LocallyIntegrable V) (h:∀ t,Good l t fun f:DD=>t*(∫ x,f.1 x^2)≤qq V f):Spec JJ (fun f=>qq V f) φ B:=by
  simp only [←JJn] at h
  --> h : ∀ (t : ℝ), Good l t fun f => t * ‖JJ f‖ ^ 2 ≤ qq V ↑f
  have p f:‖JJ f‖^2≤qq V f:=(h 1).elim fun _ h=>by simpa using h f fun i g=>((l1 i).not_gt g).elim
  let q (f g:DD):=(∑ k,∫ x,dd k f x*dd k g x)/2+∫ x,V x*(f.1 x*g.1 x)
  have e (f:DD):qq V f=q f f:=by simp [qq,q,sq]
  simp only [e] at h p ⊢
  --> h : ∀ (t : ℝ), Good l t fun f => t * ‖JJ f‖ ^ 2 ≤ q f f;  p : ∀ (f : ↥DD), ‖JJ f‖ ^ 2 ≤ q f f
  --> ⊢ Spec (⇑JJ) (fun f => q f f) φ B
  have:Fact ((2:ENNReal)≠⊤):=⟨by simp⟩
  refine spec l φ hφ h0 B hB hp JJ {inner:=q,conj_inner_symm:=?_,re_inner_nonneg:=fun f=>(sq_nonneg _).trans (p f),add_left:=?_,smul_left:=?_} p h
  --> ⊢ ∀ (x y : ↥DD), (starRingEnd ℝ) (q y x) = q x y
  · intro f g;/-> f g : ↥DD  ⊢ (starRingEnd ℝ) (q g f) = q f g -/ simp [q,mul_comm]
  --> ⊢ ∀ (x y z : ↥DD), q (x + y) z = q x z + q y z
  · intro f g u
    --> f g u : ↥DD  ⊢ q (f + g) u = q f u + q g u
    simp only [q,Submodule.coe_add,ddA,Pi.add_apply,add_mul,mul_add,fun k=>integral_add (((ts f).k k).mul ((ts u).k k)).i (((ts g).k k).mul ((ts u).k k)).i,integral_add (((ts f).mul (ts u)).v v) (((ts g).mul (ts u)).v v),sum_add_distrib];/-> ⊢ ((∑ x, ∫ (a : Space), dd x (↑f) a * dd x (↑u) a) + ∑ x, ∫ (a : Space), dd x (↑g) a * dd x (↑u) a) / 2 + ((∫ (a : Space), V a * (↑f a * ↑u a)) + ∫ (a : Space), V a * (↑g a * ↑u a)) = ((∑ k, ∫ (x : Space), dd k (↑f) x * dd k (↑u) x) / 2 + ∫ (x : Space), V x * (↑f x * ↑u x)) + ((∑ k, ∫ (x : Space), dd k (↑g) x * dd k (↑u) x) / 2 + ∫ (x : Space), V x * (↑g x * ↑u x)) -/ ring
  --> ⊢ ∀ (x y : ↥DD) (r : ℝ), q (r • x) y = (starRingEnd ℝ) r * q x y
  · intro f g c
    --> f g : ↥DD;  c : ℝ  ⊢ q (c • f) g = (starRingEnd ℝ) c * q f g
    simp [q,ddS,mul_assoc,mul_left_comm _ c,integral_const_mul,←mul_sum];/-> ⊢ (c * ∑ i, ∫ (a : Space), dd i (↑f) a * dd i (↑g) a) / 2 + c * ∫ (a : Space), V a * (↑f a * ↑g a) = c * ((∑ k, ∫ (x : Space), dd k (↑f) x * dd k (↑g) x) / 2 + ∫ (x : Space), V x * (↑f x * ↑g x)) -/ ring
def di {n} (i:Fin n) (k:Fin 3) (f:Cf n→ℝ) (x):=fderiv ℝ f x (Pi.single i (EuclideanSpace.single k 1))
lemma Ts.j {n} {f:Cf n→ℝ} (h:Ts f) (i k):Ts (di i k f):=h.d _
def qi {n} (V:Space→ℝ) (f:Cf n→ℝ) (i):=(∑ k,∫ x,di i k f x^2)/2+∫ x,V (x i)*f x^2
lemma insA {n} (i:Fin (n+1)) (y:Cf n) (z:Space):(i.insertNth z y:Cf (n+1))=i.insertNth 0 y+ContinuousLinearMap.single ℝ (fun _=>Space) i z:=by
  funext j;induction j using i.succAboveCases <;> simp
lemma diS {n} {f:Cf (n+1)→ℝ} (h:Sm f) (i:Fin (n+1)) (k y z):di i k f (i.insertNth z y)=dd k (fun z=>f (i.insertNth z y)) z:=by
  have a:=((ContinuousLinearMap.single ℝ (fun _=>Space) i).hasFDerivAt (x:=z)).const_add (i.insertNth 0 y)
  --> a : HasFDerivAt (fun x => i.insertNth 0 y + (ContinuousLinearMap.single ℝ (fun x => Space) i) x) (ContinuousLinearMap.single ℝ (fun x => Space) i) z
  simp only [←insA] at a
  --> a : HasFDerivAt (fun x => i.insertNth x y) (ContinuousLinearMap.single ℝ (fun x => Space) i) z
  exact (DFunLike.congr_fun ((smD h _).comp z a).fderiv (EuclideanSpace.single k 1)).symm
lemma many {n u p} {V} (v:LocallyIntegrable V) (μ B) (S:Spec JJ (fun f=>qq V f) (fun e=>Real.log (1+Real.exp (10*(μ-e)))) B)
    (f:Fin p→Cf (n+1)→ℝ) (T:∀ a,Ts (f a)) (P:∀ a,Pauli u (f a)) (R:∀ a x,f a x≠0→∀ i,x i∈region) (N:∀ a,∫ x,f a x^2=1) (O:∀ a b,a≠b→∫ x,f a x*f b x=0):
    ∑ a,Real.exp (10*((n+1)*μ-∑ i,qi V (f a) i))≤Real.exp (B+0.001)^2:=by
  obtain ⟨M,_,b,e,ep,hq,hB⟩:=S
  --> M : Type;  w✝ : Countable M;  b : HilbertBasis M ℝ ↥(Lp ℝ 2 volume);  e : M → ℝ
  --> ep : ∀ (m : M), 0 ≤ e m
  --> hq : ∀ (f : ↥DD) (s : Finset M), ∑ m ∈ s, e m * inner ℝ (b m) (JJ f) ^ 2 ≤ (fun f => qq V ↑f) f
  --> hB : ∀ (s : Finset M), ∑ m ∈ s, (fun e => Real.log (1 + Real.exp (10 * (μ - e)))) (e m) ≤ B + 1e-3
  let c a (k:Fin (n+1)→M):=(∫ x,pr (fun i=>b (k i)) x*f a x)^2
  have pp m:=Par.pi fun _:Fin m=>parH b
  --> pp : ∀ (m : ℕ), Par (Measure.pi fun x => volume) fun k x => ∏ j, ↑↑(b (k j)) (x j)
  have A a i s:∑ k∈s,e (k i)*c a k≤qi V (f a) i:=by
    let F (y:Cf n):DD:=⟨fun z=>f a (i.insertNth z y),⟨(T a).1.comp (by rw [funext (insA i y)];fun_prop),HasCompactSupport.intro ((T a).2.image (continuous_apply i)) fun z h=>by by_contra g;exact h ⟨_,subset_tsupport _ g,by simp⟩⟩,fun z h=>by by_contra g;/-> y : Cf n;  z : Space;  h : z ∉ region;  g : ¬(fun z => f a (i.insertNth z y)) z = 0  ⊢ False -/ exact h (by simpa using R a _ g i)⟩
    have i1 k:=((T a).j i k).sq.i
    --> i1 : ∀ (k : Fin 3), Integrable (fun x => di i k (f a) x ^ 2) volume
    have i2:=(T a).sq.v (loc1 i v)
    --> i2 : Integrable (fun x => V (x i) * f a x ^ 2) volume
    have j1 k:=(inI i (i1 k)).integral_prod_right
    --> j1 : ∀ (k : Fin 3), Integrable (fun y => ∫ (x : Space), di i k (f a) (i.insertNth (x, y).1 (x, y).2) ^ 2) volume
    have j2:=(inI i i2).integral_prod_right
    --> j2 : Integrable (fun y => ∫ (x : Space), V (i.insertNth (x, y).1 (x, y).2 i) * f a (i.insertNth (x, y).1 (x, y).2) ^ 2) volume
    simp only [diS (T a).1,Fin.insertNth_apply_same] at j1 j2
    --> j1 : ∀ (k : Fin 3), Integrable (fun y => ∫ (x : Space), dd k (fun z => f a (i.insertNth z y)) x ^ 2) volume
    --> j2 : Integrable (fun y => ∫ (x : Space), V x * f a (i.insertNth x y) ^ 2) volume
    have j3:=(integrable_finset_sum univ fun k _=>j1 k).div_const 2
    --> j3 : Integrable (fun x => (∑ i_1, ∫ (x_1 : Space), dd i_1 (fun z => f a (i.insertNth z x)) x_1 ^ 2) / 2) volume
    have E:qi V (f a) i=∫ y,qq V (F y):=by
      simp only [qi,qq,F,inE i (i1 _),inE i i2,diS (T a).1,Fin.insertNth_apply_same]
      --> ⊢ (∑ x, ∫ (y : Cf n) (z : Space), dd x (fun z => f a (i.insertNth z y)) z ^ 2) / 2 + ∫ (y : Cf n) (z : Space), V z * f a (i.insertNth z y) ^ 2 = ∫ (y : Cf n), (∑ x, ∫ (x_1 : Space), dd x (fun z => f a (i.insertNth z y)) x_1 ^ 2) / 2 + ∫ (x : Space), V x * f a (i.insertNth x y) ^ 2
      rw [integral_add j3 j2,integral_div,integral_finset_sum _ fun k _=>j1 k]
    have p y:0≤qq V (F y):=by simpa using hq (F y) ∅
    have k:=Par.slice (μ:=fun _=>volume) (fun _ m x=>b m x) i (parH b) (pp n) (T a).l fun m=>.ofReal (e m)
    --> k : ∑' (k : Fin (n + 1) → M), ENNReal.ofReal (e (k i)) * ‖∫ (x : Fin (n + 1) → Space), (∏ j, ↑↑(b (k j)) (x j)) * f a x ∂Measure.pi fun x => volume‖ₑ ^ 2 = ∑' (m : M), ENNReal.ofReal (e m) * ∫⁻ (y : Fin n → Space), ‖∫ (x : Space), ↑↑(b m) x * f a (i.insertNth x y)‖ₑ ^ 2 ∂Measure.pi fun j => volume
    simp only [en2,Real.norm_eq_abs,sq_abs,←lintegral_const_mul' _ _ ENNReal.ofReal_ne_top,←ENNReal.ofReal_mul (ep _)] at k
    --> k : ∑' (k : Fin (n + 1) → M), ENNReal.ofReal (e (k i) * (∫ (x : Fin (n + 1) → Space), (∏ j, ↑↑(b (k j)) (x j)) * f a x ∂Measure.pi fun x => volume) ^ 2) = ∑' (m : M), ∫⁻ (a_1 : Fin n → Space), ENNReal.ofReal (e m * (∫ (x : Space), ↑↑(b m) x * f a (i.insertNth x a_1)) ^ 2) ∂Measure.pi fun j => volume
    rw [E,←ENNReal.ofReal_le_ofReal_iff (integral_nonneg p),ofReal_integral_eq_lintegral_ofReal (by exact j3.add j2) (.of_forall p),ENNReal.ofReal_sum_of_nonneg fun k _=>mul_nonneg (ep _) (sq_nonneg _)]
    --> ⊢ ∑ i_1 ∈ s, ENNReal.ofReal (e (i_1 i) * (∫ (x : Cf (n + 1)), pr (fun i => ↑↑(b (i_1 i))) x * f a x) ^ 2) ≤ ∫⁻ (x : Cf n), ENNReal.ofReal (qq V ↑(F x))
    refine ((ENNReal.sum_le_tsum s).trans k.le).trans ?_
    --> ⊢ (∑' (m : M), ∫⁻ (a_1 : Fin n → Space), ENNReal.ofReal (e m * (∫ (x : Space), ↑↑(b m) x * f a (i.insertNth x a_1)) ^ 2) ∂Measure.pi fun j => volume) ≤ …
    rw [←lintegral_tsum]
    --> ⊢ (∫⁻ (a_1 : Fin n → Space), ∑' (i_1 : M), ENNReal.ofReal (e i_1 * (∫ (x : Space), ↑↑(b i_1) x * f a (i.insertNth x a_1)) ^ 2) ∂Measure.pi fun j => volume) ≤ …
    · refine lintegral_mono fun y=>ENNReal.summable.tsum_le_of_sum_le fun s=>?_
      --> y : Fin n → Space;  s : Finset M
      --> ⊢ ∑ i_1 ∈ s, ENNReal.ofReal (e i_1 * (∫ (x : Space), ↑↑(b i_1) x * f a (i.insertNth x y)) ^ 2) ≤ ENNReal.ofReal (qq V ↑(F y))
      rw [←ENNReal.ofReal_sum_of_nonneg fun k _=>mul_nonneg (ep _) (sq_nonneg _)]
      --> ⊢ ENNReal.ofReal (∑ i_1 ∈ s, e i_1 * …) ≤ ENNReal.ofReal (qq V ↑(F y))
      exact ENNReal.ofReal_le_ofReal (le_trans (le_of_eq (sum_congr rfl fun m _=>congrArg (e m*·^2) (inn1 (b m) (ts (F y)).l).symm)) (hq (F y) s))
    --> ⊢ ∀ (i_1 : M), AEMeasurable (fun a_1 => ENNReal.ofReal (e i_1 * (∫ (x : Space), ↑↑(b i_1) x * f a (i.insertNth x a_1)) ^ 2)) (Measure.pi fun j => volume)
    intro m
    --> m : M
    --> ⊢ AEMeasurable (fun a_1 => ENNReal.ofReal (e m * (∫ (x : Space), ↑↑(b m) x * f a (i.insertNth x a_1)) ^ 2)) (Measure.pi fun j => volume)
    exact ((((Lp.memLp (b m)).1.comp_fst.mul (inI i (T a).i).1).prod_swap.integral_prod_right'.aemeasurable.pow_const 2).const_mul _).ennreal_ofReal
  choose w h g using fun a=>jens (p:=c a) (e:=fun k=>∑ i,e (k i)) (E:=∑ i,qi V (f a) i) (fun _=>sq_nonneg _) (fun k=>sum_nonneg fun _ _=>ep _)
    (by simpa [←volume_pi,N,c,pr] using (pp _).sum (T a).l) (fun s=>by simp only [sum_mul];rw [sum_comm];exact sum_le_sum fun i _=>A a i s) ((n+1)*μ)
  --> w : Fin p → ℝ
  --> h : ∀ (a : Fin p), HasSum (fun m => Real.exp (10 * ((↑n + 1) * μ - ∑ i, e (m i))) * c a m) (w a)
  --> g : ∀ (a : Fin p), Real.exp (10 * ((↑n + 1) * μ - ∑ i, qi V (f a) i)) ≤ w a
  refine (sum_le_sum fun a _=>g a).trans (hasSum_le_of_sum_le (hasSum_sum fun a _=>h a) fun s=>le_trans (le_of_eq ?_) (fermi b b.orthonormal f (fun a=>(T a).l) P ?_ (fun m=>Real.exp (10*(μ-e m))) (fun _=>by positivity) _ ?_ s))
  --> s : Finset (Fin (n + 1) → M)
  --> ⊢ ∑ i ∈ s, ∑ i_1, Real.exp (10 * ((↑n + 1) * μ - ∑ i_2, e (i i_2))) * c i_1 i = ∑ k ∈ s, (∏ i, Real.exp (10 * (μ - e (k i)))) * ∑ a, (∫ (x : Cf (n + 1)), pr (fun i => ↑↑(b (k i))) x * f a x) ^ 2
  · simp [←mul_sum,←Real.exp_sum,c]
  --> s : Finset (Fin (n + 1) → M)  ⊢ Orthonormal ℝ fun a => MemLp.toLp (f a) ⋯
  · refine orthonormal_iff_ite.2 fun a b=>?_
    --> hq : ∀ (f : ↥DD) (s : Finset M), ∑ m ∈ s, e m * inner ℝ (b✝ m) (JJ f) ^ 2 ≤ (fun f => qq V ↑f) f
    --> pp : ∀ (m : ℕ), Par (Measure.pi fun x => volume) fun k x => ∏ j, ↑↑(b✝ (k j)) (x j);  a b : Fin p
    --> ⊢ inner ℝ (MemLp.toLp (f a) ⋯) (MemLp.toLp (f b) ⋯) = if a = b then 1 else 0
    rw [inn2];split_ifs with h
    --> h : a = b  ⊢ ∫ (x : Cf (n + 1)), f a x * f b x ∂volume = 1
    · simp [h,←sq,N]
    --> h : ¬a = b  ⊢ ∫ (x : Cf (n + 1)), f a x * f b x ∂volume = 0
    · exact O a b h
  --> s : Finset (Fin (n + 1) → M)
  --> ⊢ ∀ (s : Finset M), ∏ m ∈ s, (1 + Real.exp (10 * (μ - e m))) ≤ Real.exp (B + 1e-3)
  · intro s
    --> s : Finset M
    refine le_trans ?_ (Real.exp_le_exp.2 (hB s))
    --> ⊢ … ≤ Real.exp (∑ m ∈ s, (fun e => Real.log (1 + Real.exp (10 * (μ - e)))) (e m))
    rw [Real.exp_sum];/-> ⊢ … ≤ ∏ x ∈ s, Real.exp (… (e x)) -/ exact (prod_congr rfl fun _ _=>Real.exp_log (by positivity)).ge
def nA:Space:=!₂[0,0,-1.753]
def nB:Space:=!₂[0,0,2.475]
lemma nAB:‖nA-nB‖=4.228:=by
  rw [←sq_eq_sq₀ (by positivity) (by norm_num),EuclideanSpace.real_norm_sq_eq];simp [nA,nB,Fin.sum_univ_three];/-> ⊢ (-1.753 - 2.475) ^ 2 = 4.228 ^ 2 -/ norm_num
def Vn (x:Space):= -(24/‖x-nA‖+17/‖x-nB‖)
lemma Vnl:LocallyIntegrable Vn:=((locN _ _).add (locN _ _)).neg
def ee (x:Cf 41):=∑ i,∑ j∈Iio i,1/‖x i-x j‖
lemma eel:LocallyIntegrable ee:=locallyIntegrable_finset_sum _ fun i _=>locallyIntegrable_finset_sum _ fun j h=>loc2 i j (mem_Iio.1 h).ne
def Sy (u):=(molecule 41 u nuclei).confine region
lemma enE {u f} (h:(Sy u).IsState f):(Sy u).energy f=∑ i,qi Vn f i+(∫ x,ee x*f x^2)+408/4.228:=by
  have T:Ts f:=⟨h.1,h.2.1⟩
  have a i k:=(T.j i k).sq.i
  --> a : ∀ (i : Fin 41) (k : Fin 3), Integrable (fun x => di i k f x ^ 2) volume
  have b i:=T.sq.v (loc1 i Vnl)
  --> b : ∀ (i : Fin (40 + 1)), Integrable (fun x => Vn (x i) * f x ^ 2) volume
  have c:=T.sq.v eel
  --> c : Integrable (fun x => ee x * f x ^ 2) volume
  have d i:=(integrable_finset_sum univ fun k _=>a i k).div_const 2
  --> d : ∀ (i : Fin 41), Integrable (fun x => (∑ i_1, di i i_1 f x ^ 2) / 2) volume
  have e i:=(d i).fun_add (b i)
  --> e : ∀ (i : Fin 41), Integrable (fun i_1 => (∑ i_2, di i i_2 f i_1 ^ 2) / 2 + Vn (i_1 i) * f i_1 ^ 2) volume
  have g:=integrable_finset_sum univ fun i _=>e i
  --> g : Integrable (fun a => ∑ i, ((∑ i_1, di i i_1 f a ^ 2) / 2 + Vn (a i) * f a ^ 2)) volume
  have:(Sy u).energy f=∫ x,∑ i,((∑ k,di i k f x^2)/2+Vn (x i)*f x^2)+ee x*f x^2+408/4.228*f x^2:=by
    unfold Particles.energy;congr 1;ext x
    --> x : Fin 41 → Space  ⊢ kinetic (Sy u).mass f x + (Sy u).potential x * f x ^ 2 = …
    simp only [Sy,Particles.confine,Particles.restrict,molecule,kinetic,coulomb,show nuclei=[(24,nA),(17,nB)] from rfl,nuclearRepulsion,List.map,List.sum_cons,List.sum_nil,nAB,di,Vn,ee,add_zero,sum_add_distrib,sum_sub_distrib,←sum_mul,←sum_div,sum_neg_distrib];ring
  rw [this,integral_add (g.fun_add c) (T.sq.i.const_mul _),integral_add g c,integral_const_mul,h.2.2.2,mul_one,integral_finset_sum _ fun i _=>e i]
  --> ⊢ ((∑ i, ∫ (a : Cf 41), (∑ i_1, di i i_1 f a ^ 2) / 2 + Vn (a i) * f a ^ 2) + ∫ (a : Cf 41), ee a * f a ^ 2) + 408 / 4.228 = …
  simp only [qi,fun i=>integral_add (d i) (b i),integral_div,fun i=>integral_finset_sum univ fun k _=>a i k]

end
noncomputable section
open Finset
open scoped RealInnerProductSpace
abbrev Sp:=Metric.sphere (0:Space) 1
abbrev sm:Measure Sp:=(volume:Measure Space).toSphere
abbrev HS:=Lp ℝ 2 sm
def RR (k:Fin 3):Space→L[ℝ]Space:=(EuclideanSpace.proj k).smulRight (EuclideanSpace.single (k+1) 1)-(EuclideanSpace.proj (k+1)).smulRight (EuclideanSpace.single k 1)
def LL (k) (f:Space→ℝ) (x):=fderiv ℝ f x (RR k x)
lemma LLs {f} (h:Sm f) (k):Sm (LL k f):=(smF h).clm_apply (RR k).contDiff
def tl:C(Sp,ℝ)→L[ℝ]HS:=ContinuousMap.toLp 2 sm ℝ
lemma tli (f g):⟪tl f,tl g⟫=∫ x,f x*g x ∂sm:=by simp [tl,ContinuousMap.inner_toLp,mul_comm]
lemma cder (F G:C(ℝ×Sp,ℝ)) (h:∀ t x,HasDerivAt (fun t=>F (t,x)) (G (t,x)) t) (t):HasDerivAt (fun t=>tl (F.curry t)) (tl (G.curry t)) t:=by
  refine tl.hasFDerivAt.comp_hasDerivAt t ?_
  --> ⊢ HasDerivAt (⇑F.curry) (G.curry t) t
  refine ((G.curry.continuous.integral_hasStrictDerivAt 0 t).hasDerivAt.add_const (F.curry 0)).congr_of_eventuallyEq (.of_forall fun s=>?_)
  --> s : ℝ  ⊢ F.curry s = (fun x => (∫ (x : ℝ) in 0..x, G.curry x) + F.curry 0) s
  ext x
  --> x : ↑Sp  ⊢ (F.curry s) x = ((fun x => (∫ (x : ℝ) in 0..x, G.curry x) + F.curry 0) s) x
  have a:=(ContinuousMap.evalCLM ℝ x).intervalIntegral_comp_comm (G.curry.continuous.intervalIntegrable (μ:=volume) 0 s)
  --> a : ∫ (x_1 : ℝ) in 0..s, (ContinuousMap.evalCLM ℝ x) (G.curry x_1) = (ContinuousMap.evalCLM ℝ x) (∫ (x : ℝ) in 0..s, G.curry x)
  exact eq_add_of_sub_eq ((intervalIntegral.integral_eq_sub_of_hasDerivAt (fun t _=>h t x) (Continuous.intervalIntegrable (by fun_prop) 0 s)).symm.trans a)
lemma nsq (x:Space):‖x‖^2=x 0^2+x 1^2+x 2^2:=by simp [EuclideanSpace.real_norm_sq_eq,Fin.sum_univ_three]
lemma sinv (e:Space≃ₗᵢ[ℝ]Space) {f:Space→ℝ} (h:Continuous f):∫ x,f (e x) ∂sm=∫ x,f x ∂sm := …  -- left out, as it's proved elsewhere
lemma L0 {f} (h:Sm f) (k):∫ x,LL k f x ∂sm=0 := …  -- left out, as it's proved elsewhere
def rs {f:Space→ℝ} (h:Sm f):HS:=tl ⟨fun x=>f x,h.continuous.comp continuous_subtype_val⟩
lemma sibp {f g} (a:Sm f) (b:Sm g) (k):⟪rs a,rs (LLs b k)⟫= -⟪rs (LLs a k),rs b⟫:=by
  have i {f:Space→ℝ} (h:Sm f):Integrable (fun x:Sp=>f x) sm:=(h.continuous.comp continuous_subtype_val).integrable_of_hasCompactSupport (.of_compactSpace _)
  simp only [rs,tli,ContinuousMap.coe_mk]
  --> ⊢ ∫ (x : ↑Sp), f ↑x * LL k g ↑x ∂sm = -∫ (x : ↑Sp), LL k f ↑x * g ↑x ∂sm
  rw [eq_neg_iff_add_eq_zero,←integral_add (i (a.mul (LLs b k))) (i ((LLs a k).mul b)),←L0 (a.mul b) k]
  --> ⊢ ∫ (a : ↑Sp), f ↑a * LL k g ↑a + LL k f ↑a * g ↑a ∂sm = ∫ (x : ↑Sp), LL k (fun x => f x * g x) ↑x ∂sm
  simp [LL,fun x=>((smD a x).fun_mul (smD b x)).fderiv,mul_comm]
section
open MvPolynomial
abbrev Po:=MvPolynomial (Fin 3) ℝ
def ev (p:Po) (x:Space):=eval (fun i=>x i) p
lemma evs (p):Sm (ev p):=by
  unfold Sm ev
  --> ⊢ ContDiff ℝ ↑⊤ fun x => (eval fun i => x.ofLp i) p
  induction p using MvPolynomial.induction_on <;> simp <;> fun_prop
def Lp' (k:Fin 3):Po→ₗ[ℝ]Po:=(X k:Po)•(pderiv (k+1)).toLinearMap-(X (k+1):Po)•(pderiv k).toLinearMap
lemma evd (p k x):dd k (ev p) x=ev (pderiv k p) x := …  -- left out, as it's proved elsewhere
def pa:Po→ₐ[ℝ]C(Sp,ℝ):=aeval fun i=>⟨fun x=>x.1 i,by fun_prop⟩
lemma pae (p x):pa p x=ev p x:=by induction p using MvPolynomial.induction_on <;> simp_all [pa,ev]
def Jp:Po→ₗ[ℝ]HS:=tl.toLinearMap∘ₗpa.toLinearMap
lemma Jpe (p):Jp p=rs (evs p):=congrArg tl (ContinuousMap.ext (pae p))
lemma JpL (p k):rs (LLs (evs p) k)=Jp (Lp' k p):=by
  rw [Jpe];congr 1;ext x
  --> x : Space  ⊢ LL k (ev p) x = ev ((Lp' k) p) x
  have:=evd p;unfold dd at this
  --> this : ∀ (k : Fin 3) (x : Space), (fderiv ℝ (ev p) x) (EuclideanSpace.single k 1) = ev ((pderiv k) p) x
  simp [LL,RR,this,Lp',ev]
def La:Po→ₗ[ℝ]Po:= -∑ k,Lp' k∘ₗLp' k
lemma weak (p) {f} (h:Sm f):∑ k,⟪Jp (Lp' k p),rs (LLs h k)⟫=⟪Jp (La p),rs h⟫:=by
  have (q:Po) (k:Fin 3):=sibp (evs q) h k
  --> this : ∀ (q : Po) (k : Fin 3), ⟪rs ⋯, rs ⋯⟫ = -⟪rs ⋯, rs h⟫
  simp only [JpL,←Jpe] at this
  --> this : ∀ (q : Po) (k : Fin 3), ⟪Jp q, rs ⋯⟫ = -⟪Jp ((Lp' k) q), rs h⟫
  simp [this,La,sum_inner]
lemma weak2 (p q):∑ k,⟪Jp (Lp' k p),Jp (Lp' k q)⟫=⟪Jp (La p),Jp q⟫:=by simpa only [JpL,←Jpe] using weak p (evs q)
def la (n:ℕ):ℝ:=n*(n+1)
lemma lam:StrictMono la:=fun a b h=>by unfold la;gcongr
lemma Jr (p:Po):Jp ((X 0*X 0+X 1*X 1+X 2*X 2)*p)=Jp p:=by
  refine congrArg tl (ContinuousMap.ext fun x=>?_)
  --> x : ↑Sp  ⊢ (pa.toLinearMap ((X 0 * X 0 + X 1 * X 1 + X 2 * X 2) * p)) x = (pa.toLinearMap p) x
  simp [pa,←sq,←nsq]
lemma hom {p:Po} {n} (h:p.IsHomogeneous n):Jp (La p)=la n•Jp p-Jp (∑ i,pderiv i (pderiv i p)):=by
  rw [←Jr (∑ i,_),←map_smul,←map_sub];congr 1
  --> ⊢ La p = la n • p - (X 0 * X 0 + X 1 * X 1 + X 2 * X 2) * ∑ i, (pderiv i) ((pderiv i) p)
  have c (i j:Fin 3) (p:Po):pderiv i (pderiv j p)=pderiv j (pderiv i p):=by
    induction p using MvPolynomial.induction_on with
    --> h : IsHomogeneous p n;  a : ℝ  ⊢ (pderiv i) ((pderiv j) (C a)) = (pderiv j) ((pderiv i) (C a))
    | C a=>simp
    --> p q : MvPolynomial (Fin 3) ℝ;  a : (pderiv i) ((pderiv j) p) = (pderiv j) ((pderiv i) p)
    --> b : (pderiv i) ((pderiv j) q) = (pderiv j) ((pderiv i) q)
    --> ⊢ (pderiv i) ((pderiv j) (p + q)) = (pderiv j) ((pderiv i) (p + q))
    | add p q a b=>simp [a,b]
    --> p : MvPolynomial (Fin 3) ℝ;  k : Fin 3;  a : (pderiv i) ((pderiv j) p) = (pderiv j) ((pderiv i) p)
    --> ⊢ (pderiv i) ((pderiv j) (p * X k)) = (pderiv j) ((pderiv i) (p * X k))
    | mul_X p k a=>simp [a,Pi.single_apply,apply_ite];split_ifs <;> ring
  have e:=h.sum_X_mul_pderiv
  --> e : ∑ i, X i * (pderiv i) p = n • p
  have a:=congrArg (pderiv 0) e
  --> a : (pderiv 0) (∑ i, X i * (pderiv i) p) = (pderiv 0) (n • p)
  have b:=congrArg (pderiv 1) e
  --> b : (pderiv 1) (∑ i, X i * (pderiv i) p) = (pderiv 1) (n • p)
  have d:=congrArg (pderiv 2) e
  --> d : (pderiv 2) (∑ i, X i * (pderiv i) p) = (pderiv 2) (n • p)
  simp [La,Lp',la,Fin.sum_univ_three,smul_eq_C_mul,c 1 0,c 2 0,c 2 1] at a b d e ⊢
  --> a : X 0 * (pderiv 0) ((pderiv 0) p) + (pderiv 0) p + X 1 * (pderiv 0) ((pderiv 1) p) + X 2 * (pderiv 0) ((pderiv 2) p) = ↑n * (pderiv 0) p
  --> b : X 0 * (pderiv 0) ((pderiv 1) p) + (X 1 * (pderiv 1) ((pderiv 1) p) + (pderiv 1) p) + X 2 * (pderiv 1) ((pderiv 2) p) = ↑n * (pderiv 1) p
  --> d : X 0 * (pderiv 0) ((pderiv 2) p) + X 1 * (pderiv 1) ((pderiv 2) p) + (X 2 * (pderiv 2) ((pderiv 2) p) + (pderiv 2) p) = ↑n * (pderiv 2) p
  --> e : X 0 * (pderiv 0) p + X 1 * (pderiv 1) p + X 2 * (pderiv 2) p = ↑n * p  ⊢ (long)
  linear_combination X 0*a+X 1*b+X 2*d+(n+1:Po)*e
def Eg (n:ℕ):Submodule ℝ Po:=LinearMap.eqLocus (Jp∘ₗLa) (la n•Jp)
lemma Egm {n p}:p∈Eg n ↔ Jp (La p)=la n•Jp p:=Iff.rfl
def YY (l) (k:Fin (2*l+1)):Po:=(if l=0 then [1] else if l=1 then [X 0,X 1,X 2] else if l=2 then [X 0*X 1,X 0*X 2,X 1*X 2,X 0*X 0-X 1*X 1,X 0*X 0-X 2*X 2] else []).getD k 0
def Ys (l):=Submodule.span ℝ (Set.range (YY l))
instance (l:ℕ):FiniteDimensional ℝ (Ys l):=FiniteDimensional.span_of_finite ℝ (Set.finite_range _)
def Wp (n:ℕ):Submodule ℝ Po:=if n<3 then Ys n else Eg n⊓(restrictTotalDegree (Fin 3) ℝ n⊔⨆ l:Fin n,Wp l)
instance (n:ℕ):FiniteDimensional ℝ (Wp n):=by
  induction' n using Nat.strong_induction_on with n ih
  --> ih : ∀ m < n, FiniteDimensional ℝ ↥(Wp m)
  have (l:Fin n):=ih l l.2
  --> this : ∀ (l : Fin n), FiniteDimensional ℝ ↥(Wp ↑l)
  by_cases h:n<3
  --> h : n < 3
  · rw [Wp,if_pos h];/-> ⊢ FiniteDimensional ℝ ↥(Ys n) -/ infer_instance
  --> h : ¬n < 3
  · rw [Wp,if_neg h];/-> ⊢ FiniteDimensional ℝ ↥(Eg n ⊓ (restrictTotalDegree (Fin 3) ℝ n ⊔ ⨆ l, Wp ↑l)) -/ infer_instance
lemma WE (n):Wp n≤Eg n:=by
  rw [Wp];split_ifs with h
  swap;/-> h : ¬n < 3  ⊢ Eg n ⊓ (restrictTotalDegree (Fin 3) ℝ n ⊔ ⨆ l, Wp ↑l) ≤ Eg n -/ exact inf_le_left
  --> h : n < 3  ⊢ Ys n ≤ Eg n
  refine Submodule.span_le.2 (Set.range_subset_iff.2 fun k=>Egm.2 ?_)
  --> k : Fin (2 * n + 1)  ⊢ Jp (La (YY n k)) = la n • Jp (YY n k)
  rw [←map_smul];congr 1
  --> ⊢ La (YY n k) = la n • YY n k
  interval_cases n <;> fin_cases k <;> simp [YY,La,Lp',la,Fin.sum_univ_three,smul_eq_C_mul,map_ofNat] <;> ring
def WW (n):=(Wp n).map Jp
instance (n:ℕ):FiniteDimensional ℝ (WW n):=by unfold WW;/-> ⊢ FiniteDimensional ℝ ↥(Submodule.map Jp (Wp n)) -/ infer_instance
lemma Wspan (n):∀ p:Po,p.IsHomogeneous n→Jp p∈⨆ l≤n,WW l:=by
  induction' n using Nat.strong_induction_on with n ih
  --> ih : ∀ m < n, ∀ (p : Po), IsHomogeneous p m → Jp p ∈ ⨆ l, ⨆ (_ : l ≤ m), WW l
  intro p h
  --> p : Po;  h : IsHomogeneous p n
  set U:=⨆ l≤n,WW l
  --> ⊢ Jp p ∈ U
  have u l (hl:l≤n) {p} (h:p∈Wp l):Jp p∈U:=(le_iSup₂ (f:=fun l (_:l≤n)=>WW l) l hl) ⟨p,h,rfl⟩
  by_cases g:n<3
  --> g : n < 3
  · have y l (hl:l≤n) k:Jp (YY l k)∈U:=u l hl (by rw [Wp,if_pos (by omega)];/-> l : ℕ;  hl : l ≤ n;  k : Fin (2 * l + 1)  ⊢ YY l k ∈ Ys l -/ exact Submodule.subset_span ⟨k,rfl⟩)
    clear_value U
    have m a b c (e:a+b+c=n):Jp (X 0^a*X 1^b*X 2^c)∈U:=by
      have y0:=y 0 (by omega) 0
      --> y0 : Jp (YY 0 0) ∈ U
      have y1:=y n le_rfl
      --> y1 : ∀ (k : Fin (2 * n + 1)), Jp (YY n k) ∈ U
      obtain rfl:c=n-a-b:=by omega
      --> ⊢ Jp (X 0 ^ a * X 1 ^ b * X 2 ^ (n - a - b)) ∈ U
      have:a≤n:=by omega
      have:b≤n-a:=by omega
      interval_cases n <;> simp [YY,Fin.forall_fin_succ] at y0 y1
      --> ih : ∀ m < 0, ∀ (p : Po), IsHomogeneous p m → Jp p ∈ ⨆ l, ⨆ (_ : l ≤ m), WW l;  h : IsHomogeneous p 0
      --> u : ∀ l ≤ 0, ∀ {p : Po}, p ∈ Wp l → Jp p ∈ U;  g : 0 < 3
      --> y : ∀ l ≤ 0, ∀ (k : Fin (2 * l + 1)), Jp (YY l k) ∈ U;  e : a + b + (0 - a - b) = 0;  this✝ : a ≤ 0
      --> this : b ≤ 0 - a;  y0 y1 : Jp 1 ∈ U  ⊢ Jp (X 0 ^ a * X 1 ^ b * X 2 ^ (0 - a - b)) ∈ U
      · interval_cases a;interval_cases b;/-> this✝ : 0 ≤ 0;  e : 0 + 0 + (0 - 0 - 0) = 0;  this : 0 ≤ 0 - 0  ⊢ Jp (X 0 ^ 0 * X 1 ^ 0 * X 2 ^ (0 - 0 - 0)) ∈ U -/ simpa
      --> ih : ∀ m < 1, ∀ (p : Po), IsHomogeneous p m → Jp p ∈ ⨆ l, ⨆ (_ : l ≤ m), WW l;  h : IsHomogeneous p 1
      --> u : ∀ l ≤ 1, ∀ {p : Po}, p ∈ Wp l → Jp p ∈ U;  g : 1 < 3
      --> y : ∀ l ≤ 1, ∀ (k : Fin (2 * l + 1)), Jp (YY l k) ∈ U;  e : a + b + (1 - a - b) = 1;  this✝ : a ≤ 1
      --> this : b ≤ 1 - a;  y0 : Jp 1 ∈ U;  y1 : Jp (X 0) ∈ U ∧ Jp (X 1) ∈ U ∧ Jp (X 2) ∈ U
      --> ⊢ Jp (X 0 ^ a * X 1 ^ b * X 2 ^ (1 - a - b)) ∈ U
      · interval_cases a <;> interval_cases b <;> simp [y1]
      --> ih : ∀ m < 2, ∀ (p : Po), IsHomogeneous p m → Jp p ∈ ⨆ l, ⨆ (_ : l ≤ m), WW l;  h : IsHomogeneous p 2
      --> u : ∀ l ≤ 2, ∀ {p : Po}, p ∈ Wp l → Jp p ∈ U;  g : 2 < 3
      --> y : ∀ l ≤ 2, ∀ (k : Fin (2 * l + 1)), Jp (YY l k) ∈ U;  e : a + b + (2 - a - b) = 2;  this✝ : a ≤ 2
      --> this : b ≤ 2 - a;  y0 : Jp 1 ∈ U
      --> y1 : Jp (X 0 * X 1) ∈ U ∧ Jp (X 0 * X 2) ∈ U ∧ Jp (X 1 * X 2) ∈ U ∧ Jp (X 0 * X 0) - Jp (X 1 * X 1) ∈ U ∧ Jp (X 0 * X 0) - Jp (X 2 * X 2) ∈ U
      --> ⊢ Jp (X 0 ^ a * X 1 ^ b * X 2 ^ (2 - a - b)) ∈ U
      have z:Jp (X 0*X 0)∈U:=by
        convert U.smul_mem (1/3:ℝ) (add_mem y0 (add_mem y1.2.2.2.1 y1.2.2.2.2)) using 1
        --> ⊢ Jp (X 0 * X 0) = (1 / 3) • (Jp 1 + (Jp (X 0 * X 0) - Jp (X 1 * X 1) + (Jp (X 0 * X 0) - Jp (X 2 * X 2))))
        rw [←Jr 1];simp only [mul_one,map_add];/-> ⊢ Jp (X 0 * X 0) = (1 / 3) • (Jp (X 0 * X 0) + Jp (X 1 * X 1) + Jp (X 2 * X 2) + …) -/ module
      simp only [U.sub_mem_iff_right z] at y1
      --> y1 : Jp (X 0 * X 1) ∈ U ∧ Jp (X 0 * X 2) ∈ U ∧ Jp (X 1 * X 2) ∈ U ∧ Jp (X 1 * X 1) ∈ U ∧ Jp (X 2 * X 2) ∈ U
      interval_cases a <;> interval_cases b <;> simp [sq,y1,z]
    rw [p.as_sum,map_sum]
    --> ⊢ ∑ x ∈ support p, Jp ((monomial x) (coeff x p)) ∈ U
    refine sum_mem fun d hd=>?_
    --> d : Fin 3 →₀ ℕ;  hd : d ∈ support p  ⊢ Jp ((monomial d) (coeff d p)) ∈ U
    rw [monomial_eq,←smul_eq_C_mul,map_smul,Finsupp.prod_pow,Fin.prod_univ_three]
    --> ⊢ coeff d p • Jp (X 0 ^ d 0 * X 1 ^ d 1 * X 2 ^ d 2) ∈ U
    exact U.smul_mem _ (m _ _ _ (by simpa [Finsupp.weight_apply,Finsupp.sum_fintype,Fin.sum_univ_three] using h (mem_support_iff.1 hd)))
  --> g : ¬n < 3
  have a:=ih (n-1-1) (by omega) (∑ i,pderiv i (pderiv i p)) (IsHomogeneous.sum _ _ _ fun i _=>h.pderiv.pderiv)
  --> a : Jp (∑ i, (pderiv i) ((pderiv i) p)) ∈ ⨆ l, ⨆ (_ : l ≤ n - 1 - 1), WW l
  have b:(⨆ l≤n-1-1,WW l)≤(⨆ l:Fin n,Wp l).map (Jp∘ₗLa-la n•Jp):=by
    refine iSup₂_le ?_
    --> ⊢ ∀ i ≤ n - 1 - 1, WW i ≤ Submodule.map (Jp ∘ₗ La - la n • Jp) (⨆ l, Wp ↑l)
    rintro l hl _ ⟨q,hq,rfl⟩
    --> l : ℕ;  hl : l ≤ n - 1 - 1;  q : Po;  hq : q ∈ ↑(Wp l)
    --> ⊢ Jp q ∈ Submodule.map (Jp ∘ₗ La - la n • Jp) (⨆ l, Wp ↑l)
    have ln:l<n:=by omega
    refine ⟨(la l-la n)⁻¹•q,Submodule.smul_mem _ _ (Submodule.mem_iSup_of_mem ⟨l,ln⟩ hq),?_⟩
    --> ⊢ (Jp ∘ₗ La - la n • Jp) ((la l - la n)⁻¹ • q) = Jp q
    rw [map_smul]
    --> ⊢ (la l - la n)⁻¹ • (Jp ∘ₗ La - la n • Jp) q = Jp q
    change _•(Jp (La q)-la n•Jp q)=_
    --> ⊢ (la l - la n)⁻¹ • (Jp (La q) - la n • Jp q) = Jp q
    rw [Egm.1 (WE l hq),←sub_smul,inv_smul_smul₀ (sub_ne_zero.2 (lam ln).ne)]
  obtain ⟨q,hq,e⟩:=b a
  --> q : Po;  hq : q ∈ ↑(⨆ l, Wp ↑l);  e : (Jp ∘ₗ La - la n • Jp) q = Jp (∑ i, (pderiv i) ((pderiv i) p))
  have c:Jp q∈U:=(iSup_le fun (l:Fin n) _ h=>u l l.2.le h:(⨆ l:Fin n,Wp l)≤U.comap Jp) hq
  rw [←U.add_mem_iff_left c,←map_add]
  --> ⊢ Jp (p + q) ∈ U
  refine u n le_rfl ?_
  --> ⊢ p + q ∈ Wp n
  rw [Wp,if_neg g]
  --> ⊢ p + q ∈ Eg n ⊓ (restrictTotalDegree (Fin 3) ℝ n ⊔ ⨆ l, Wp ↑l)
  refine ⟨Egm.2 ?_,Submodule.add_mem_sup ((mem_restrictTotalDegree _ _ _).2 h.totalDegree_le) hq⟩
  --> ⊢ Jp (La (p + q)) = la n • Jp (p + q)
  simp only [map_add,hom h,←e];simp;/-> ⊢ la n • Jp p - (Jp (La q) - la n • Jp q) + Jp (La q) = la n • Jp p + la n • Jp q -/ module
lemma Wo:OrthogonalFamily ℝ (fun l=>WW l) fun l=>(WW l).subtypeₗᵢ:=by
  rintro i j h ⟨_,p,a,rfl⟩ ⟨_,q,b,rfl⟩
  --> i j : ℕ;  h : i ≠ j;  p : Po;  a : p ∈ ↑(Wp i);  q : Po;  b : q ∈ ↑(Wp j)
  --> ⊢ ⟪((fun l => (WW l).subtypeₗᵢ) i) ⟨Jp p, ⋯⟩, ((fun l => (WW l).subtypeₗᵢ) j) ⟨Jp q, ⋯⟩⟫ = 0
  have:⟪Jp (La p),Jp q⟫=⟪Jp (La q),Jp p⟫:=by rw [←weak2,←weak2];/-> ⊢ ∑ k, ⟪Jp ((Lp' k) p), Jp ((Lp' k) q)⟫ = ∑ k, ⟪Jp ((Lp' k) q), Jp ((Lp' k) p)⟫ -/ simp only [real_inner_comm]
  rw [Egm.1 (WE i a),Egm.1 (WE j b),real_inner_smul_left,real_inner_smul_left,real_inner_comm (Jp p) (Jp q)] at this
  --> this : la i * ⟪Jp p, Jp q⟫ = la j * ⟪Jp p, Jp q⟫
  exact (mul_eq_mul_right_iff.1 this).resolve_left (lam.injective.ne h)
def PP (l:ℕ):HS→L[ℝ]HS:=(WW l).starProjection
lemma PPm (l u):PP l u∈WW l:=(WW l).starProjection_apply_mem u
lemma PPi (l u) {v} (h:v∈WW l):⟪PP l u,v⟫=⟪u,v⟫:=by
  rw [PP,Submodule.inner_starProjection_left_eq_right,Submodule.starProjection_eq_self_iff.2 h]
lemma PPs {s:Finset ℕ} {l} (hl:l∈s) (u) {v} (h:v∈WW l):⟪v,∑ j∈s,PP j u⟫=⟪v,u⟫:=by
  rw [inner_sum,sum_eq_single_of_mem l hl fun j _ n=>by exact Wo n.symm ⟨v,h⟩ ⟨_,PPm j u⟩,real_inner_comm,PPi l u h,real_inner_comm]
lemma PPn (l u):⟪PP l u,u⟫=‖PP l u‖^2:=by rw [real_inner_comm,←PPi l u (PPm l u),real_inner_self_eq_norm_sq]
lemma pyth (s:Finset ℕ) (u):‖u-∑ l∈s,PP l u‖^2=‖u‖^2-∑ l∈s,‖PP l u‖^2:=by
  rw [norm_sub_rev,norm_sub_sq_real,←real_inner_self_eq_norm_sq,sum_inner,sum_congr rfl fun l h=>PPs h u (PPm l u)]
  --> ⊢ ∑ l ∈ s, ⟪(PP l) u, u⟫ - 2 * ⟪∑ l ∈ s, (PP l) u, u⟫ + ‖u‖ ^ 2 = ‖u‖ ^ 2 - ∑ l ∈ s, ‖(PP l) u‖ ^ 2
  simp only [sum_inner,PPn];/-> ⊢ ∑ x ∈ s, ‖(PP x) u‖ ^ 2 - 2 * ∑ x ∈ s, ‖(PP x) u‖ ^ 2 + ‖u‖ ^ 2 = ‖u‖ ^ 2 - ∑ x ∈ s, ‖(PP x) u‖ ^ 2 -/ ring
lemma Wd (u:HS) (e:ℝ) (he:0<e):∃ n≥3,‖u-∑ l∈range n,PP l u‖^2<e:=by
  have d:DenseRange pa:=by
    have:=ContinuousMap.subalgebra_topologicalClosure_eq_top_of_separatesPoints pa.range (fun x y h=>by
      --> x y : ↑Sp;  h : x ≠ y  ⊢ ∃ f ∈ (fun f => ⇑f) '' ↑pa.range, f x ≠ f y
      obtain ⟨i,hi⟩:∃ i,x.1 i≠y.1 i:=by contrapose! h;ext i;/-> h : ∀ (i : Fin 3), (↑x).ofLp i = (↑y).ofLp i;  i : Fin 3  ⊢ (↑x).ofLp i = (↑y).ofLp i -/ exact h i
      exact ⟨_,⟨pa (X i),⟨_,rfl⟩,rfl⟩,by simpa [pa]⟩)
    --> this : pa.range.topologicalClosure = ⊤
    exact fun f=>show f∈pa.range.topologicalClosure by rw [this];/-> ⊢ f ∈ ⊤ -/ trivial
  have d2:DenseRange Jp:=(ContinuousMap.toLp_denseRange ℝ sm ℝ (p:=2) (by simp)).comp d tl.continuous
  obtain ⟨p,hp⟩:=d2.exists_mem_open (s:={v|‖u-v‖^2<e}) (isOpen_lt (by fun_prop) (by fun_prop)) ⟨u,by simpa⟩
  --> p : Po;  hp : Jp p ∈ {v | ‖u - v‖ ^ 2 < e}
  refine ⟨p.totalDegree+3,by omega,lt_of_le_of_lt ?_ hp⟩
  --> ⊢ ‖u - ∑ l ∈ range (totalDegree p + 3), (PP l) u‖ ^ 2 ≤ ‖u - Jp p‖ ^ 2
  set v:=∑ l∈range (p.totalDegree+3),PP l u
  --> ⊢ ‖u - v‖ ^ 2 ≤ ‖u - Jp p‖ ^ 2
  have k l (h:l∈range (p.totalDegree+3)):WW l≤(ℝ∙(u-v))ᗮ:=fun w hw=>Submodule.mem_orthogonal_singleton_iff_inner_left.2 (by rw [inner_sub_right,PPs h u hw,sub_self])
  have:v-Jp p∈(ℝ∙(u-v))ᗮ:=by
    refine sub_mem (sum_mem fun l h=>k l h (PPm l u)) ?_
    --> ⊢ Jp p ∈ (ℝ ∙ (u - v))ᗮ
    rw [←p.sum_homogeneousComponent,map_sum]
    --> ⊢ ∑ x ∈ range (totalDegree p + 1), Jp ((homogeneousComponent x) p) ∈ (ℝ ∙ (u - v))ᗮ
    exact sum_mem fun n hn=>(iSup₂_le fun l (h:l≤n)=>k l (by simp at hn ⊢;omega)) (Wspan n _ (homogeneousComponent_isHomogeneous n p))
  rw [←sub_add_sub_cancel u v (Jp p),norm_add_sq_real,Submodule.mem_orthogonal_singleton_iff_inner_right.1 this];/-> ⊢ ‖u - v‖ ^ 2 ≤ ‖u - v‖ ^ 2 + 2 * 0 + ‖v - Jp p‖ ^ 2 -/ simp
lemma bess {f} (h:Sm f) (s:Finset ℕ):∑ l∈s,la l*‖PP l (rs h)‖^2≤∑ k,‖rs (LLs h k)‖^2:=by
  choose p a b using fun l=>Submodule.mem_map.1 (PPm l (rs h))
  --> p : ℕ → Po;  a : ∀ (l : ℕ), p l ∈ Wp l;  b : ∀ (l : ℕ), Jp (p l) = (PP l) (rs h)
  let q:=∑ l∈s,p l
  have e:Jp (La q)=∑ l∈s,la l•PP l (rs h):=by simp only [q,map_sum,fun l=>Egm.1 (WE l (a l)),b]
  have g:Jp q=∑ l∈s,PP l (rs h):=by simp only [q,map_sum,b]
  have x:=weak q h
  --> x : ∑ k, ⟪Jp ((Lp' k) q), rs ⋯⟫ = ⟪Jp (La q), rs h⟫
  have y:=weak2 q q
  --> y : ∑ k, ⟪Jp ((Lp' k) q), Jp ((Lp' k) q)⟫ = ⟪Jp (La q), Jp q⟫
  simp only [e,g,sum_inner,real_inner_smul_left,real_inner_self_eq_norm_sq] at x y
  --> x : ∑ k, ⟪Jp ((Lp' k) q), rs ⋯⟫ = ∑ x ∈ s, la x * ⟪(PP x) (rs h), rs h⟫
  --> y : ∑ x, ‖Jp ((Lp' x) q)‖ ^ 2 = ∑ x ∈ s, la x * ⟪(PP x) (rs h), ∑ l ∈ s, (PP l) (rs h)⟫
  rw [sum_congr rfl fun l (hl:l∈s)=>congrArg (la l*·) (PPs hl (rs h) (PPm l (rs h)))] at y
  --> y : ∑ x, ‖Jp ((Lp' x) q)‖ ^ 2 = ∑ l ∈ s, la l * ⟪(PP l) (rs h), rs h⟫
  have z:0≤∑ k,‖Jp (Lp' k q)-rs (LLs h k)‖^2:=by positivity
  simp only [norm_sub_sq_real,sum_add_distrib,sum_sub_distrib,←mul_sum,x,y,PPn] at z
  --> z : 0 ≤ ∑ x ∈ s, la x * ‖(PP x) (rs h)‖ ^ 2 - 2 * ∑ x ∈ s, la x * ‖(PP x) (rs h)‖ ^ 2 + ∑ x, ‖rs ⋯‖ ^ 2
  linarith
end
def QQ (l:ℕ):HS→L[ℝ]HS:=if l<3 then PP l else 1-∑ j∈range 3,PP j
lemma Qn (u):‖u‖^2=∑ l∈range 4,‖QQ l u‖^2:=by
  have:=pyth (range 3) u
  --> this : ‖u - ∑ l ∈ range 3, (PP l) u‖ ^ 2 = ‖u‖ ^ 2 - ∑ l ∈ range 3, ‖(PP l) u‖ ^ 2
  simp [QQ,sum_range_succ] at this ⊢;/-> this : ‖u - ((PP 0) u + (PP 1) u + (PP 2) u)‖ ^ 2 = ‖u‖ ^ 2 - (‖(PP 0) u‖ ^ 2 + ‖(PP 1) u‖ ^ 2 + ‖(PP 2) u‖ ^ 2)  ⊢ ‖u‖ ^ 2 = ‖(PP 0) u‖ ^ 2 + ‖(PP 1) u‖ ^ 2 + ‖(PP 2) u‖ ^ 2 + ‖u - ((PP 0) u + (PP 1) u + (PP 2) u)‖ ^ 2 -/ linarith
def gr (f:Space→ℝ) (x):=∑ k,dd k f x^2
lemma poin {f} (h:Sm f):∑ l∈range 4,la l*‖QQ l (rs h)‖^2≤∑ k,‖rs (LLs h k)‖^2:=by
  refine le_of_forall_pos_le_add fun e he=>?_
  --> e : ℝ;  he : 0 < e  ⊢ ∑ l ∈ range 4, la l * ‖(QQ l) (rs h)‖ ^ 2 ≤ ∑ k, ‖rs ⋯‖ ^ 2 + e
  obtain ⟨n,hn,a⟩:=Wd (rs h) (e/12) (by positivity)
  --> n : ℕ;  hn : n ≥ 3;  a : ‖rs h - ∑ l ∈ range n, (PP l) (rs h)‖ ^ 2 < e / 12
  have b:=bess h (range n)
  --> b : ∑ l ∈ range n, la l * ‖(PP l) (rs h)‖ ^ 2 ≤ ∑ k, ‖rs ⋯‖ ^ 2
  generalize rs h=u at *
  --> u : ↥HS;  a : ‖u - ∑ l ∈ range n, (PP l) u‖ ^ 2 < e / 12
  --> b : ∑ l ∈ range n, la l * ‖(PP l) u‖ ^ 2 ≤ ∑ k, ‖rs ⋯‖ ^ 2
  --> ⊢ ∑ l ∈ range 4, la l * ‖(QQ l) u‖ ^ 2 ≤ ∑ k, ‖rs ⋯‖ ^ 2 + e
  rw [pyth,Qn u] at a
  --> a : ∑ l ∈ range 4, ‖(QQ l) u‖ ^ 2 - ∑ l ∈ range n, ‖(PP l) u‖ ^ 2 < e / 12
  rw [←sum_range_add_sum_Ico _ hn] at a b
  --> a : ∑ l ∈ range 4, ‖(QQ l) u‖ ^ 2 - (∑ k ∈ range 3, ‖(PP k) u‖ ^ 2 + ∑ k ∈ Ico 3 n, ‖(PP k) u‖ ^ 2) < e / 12
  --> b : ∑ k ∈ range 3, la k * ‖(PP k) u‖ ^ 2 + ∑ k ∈ Ico 3 n, la k * ‖(PP k) u‖ ^ 2 ≤ ∑ k, ‖rs ⋯‖ ^ 2
  have c:=sum_le_sum fun l (h:l∈Ico 3 n)=>mul_le_mul_of_nonneg_right (lam.monotone (mem_Ico.1 h).1) (sq_nonneg ‖PP l u‖)
  --> c : ∑ i ∈ Ico 3 n, la 3 * ‖(PP i) u‖ ^ 2 ≤ ∑ i ∈ Ico 3 n, la i * ‖(PP i) u‖ ^ 2
  rw [←mul_sum] at c
  --> c : la 3 * ∑ i ∈ Ico 3 n, ‖(PP i) u‖ ^ 2 ≤ ∑ i ∈ Ico 3 n, la i * ‖(PP i) u‖ ^ 2
  norm_num [sum_range_succ,QQ,la] at a b c ⊢;/-> a : ‖u - ((PP 0) u + (PP 1) u + (PP 2) u)‖ ^ 2 - ∑ k ∈ Ico 3 n, ‖(PP k) u‖ ^ 2 < e / 12;  b : 2 * ‖(PP 1) u‖ ^ 2 + 6 * ‖(PP 2) u‖ ^ 2 + ∑ k ∈ Ico 3 n, ↑k * (↑k + 1) * ‖(PP k) u‖ ^ 2 ≤ ∑ k, ‖rs ⋯‖ ^ 2;  c : 12 * ∑ i ∈ Ico 3 n, ‖(PP i) u‖ ^ 2 ≤ ∑ i ∈ Ico 3 n, ↑i * (↑i + 1) * ‖(PP i) u‖ ^ 2  ⊢ 2 * ‖(PP 1) u‖ ^ 2 + 6 * ‖(PP 2) u‖ ^ 2 + 12 * ‖u - ((PP 0) u + (PP 1) u + (PP 2) u)‖ ^ 2 ≤ ∑ k, ‖rs ⋯‖ ^ 2 + e -/ linarith
lemma Qz {l} (h:l<3) (u) (z:∀ k,⟪Jp (YY l k),u⟫=0):QQ l u=0:=by
  rw [QQ,if_pos h,PP,Submodule.starProjection_apply_eq_zero_iff]
  --> ⊢ u ∈ (WW l)ᗮ
  rintro _ ⟨p,hp,rfl⟩
  --> p : Po;  hp : p ∈ ↑(Wp l)  ⊢ ⟪Jp p, u⟫ = 0
  rw [Wp,if_pos h] at hp
  --> hp : p ∈ ↑(Ys l)
  exact Submodule.mem_orthogonal_singleton_iff_inner_left.1 ((Submodule.span_le (p:=(ℝ∙u)ᗮ.comap Jp)).2 (Set.range_subset_iff.2 fun k=>Submodule.mem_orthogonal_singleton_iff_inner_left.2 (z k)) hp)
lemma fdE (f:Space→ℝ) (x v:Space):fderiv ℝ f x v=∑ k,v k*dd k f x:=by
  conv_lhs=>rw [←(EuclideanSpace.basisFun (Fin 3) ℝ).sum_repr v]
  simp [dd]
def FF (a:Space) (r:ℝ):DD→ₗ[ℝ]HS:=tl.toLinearMap∘ₗ
  {toFun:=fun f=>⟨fun x=>f.1 (a+r•x.1),(ts f).1.continuous.comp (by fun_prop)⟩,map_add':=fun _ _=>rfl,map_smul':=fun _ _=>rfl}
lemma tln (f):‖tl f‖^2=∫ x,f x^2 ∂sm:=by rw [←real_inner_self_eq_norm_sq,tli];/-> ⊢ ∫ (x : ↑Sp), f x * f x ∂sm = ∫ (x : ↑Sp), f x ^ 2 ∂sm -/ simp only [sq]
lemma spi {f:Sp→ℝ} (h:Continuous f):Integrable f sm:=h.integrable_of_hasCompactSupport (.of_compactSpace _)
lemma shell (a) (f:DD):∃ G:ℝ→HS,Continuous G ∧ (∀ r,HasDerivAt (FF a · f) (G r) r) ∧ ∀ r,r^2*‖G r‖^2+∑ l∈range 4,la l*‖QQ l (FF a r f)‖^2≤r^2*∫ x,gr f (a+r•x.1) ∂sm:=by
  have s:=(ts f).1
  --> s : Sm ↑f
  have c:=s.continuous
  --> c : Continuous ↑f
  have d:=(smF s).continuous
  --> d : Continuous (fderiv ℝ ↑f)
  let G:C(ℝ×Sp,ℝ):=⟨fun p=>fderiv ℝ f.1 (a+p.1•p.2.1) p.2,by fun_prop⟩
  refine ⟨fun r=>tl (G.curry r),by fun_prop,cder ⟨fun p=>f.1 (a+p.1•p.2.1),by fun_prop⟩ G fun t x=>(smD s _).comp_hasDerivAt t (by simpa using ((hasDerivAt_id t).smul_const x.1).const_add a),fun r=>?_⟩
  --> r : ℝ  ⊢ r ^ 2 * ‖(fun r => tl (G.curry r)) r‖ ^ 2 + … ≤ …
  have h:Sm fun x=>f.1 (a+r•x):=s.comp (by fun_prop)
  refine (add_le_add le_rfl (poin h)).trans (le_of_eq ?_)
  --> ⊢ r ^ 2 * ‖(fun r => tl (G.curry r)) r‖ ^ 2 + ∑ k, ‖rs ⋯‖ ^ 2 = r ^ 2 * ∫ (x : ↑Sp), gr (↑f) (a + r • ↑x) ∂sm
  have e x v:fderiv ℝ (fun x=>f.1 (a+r•x)) x v=fderiv ℝ f.1 (a+r•x) (r•v):=DFunLike.congr_fun ((smD s _).comp x (((hasFDerivAt_id x).const_smul r).const_add a)).fderiv v
  simp only [rs,tln,←integral_const_mul]
  --> ⊢ ∫ (a : ↑Sp), r ^ 2 * (G.curry r) a ^ 2 ∂sm + ∑ k, ∫ (x : ↑Sp), { toFun := fun x => LL k (fun x => ↑f (a + r • x)) ↑x, continuous_toFun := ⋯ } x ^ 2 ∂sm = ∫ (a_1 : ↑Sp), r ^ 2 * gr (↑f) (a + r • ↑a_1) ∂sm
  rw [←integral_finset_sum _ fun _ _=>spi (by fun_prop),←integral_add (spi (by fun_prop)) (spi (by fun_prop))]
  --> ⊢ ∫ (a_1 : ↑Sp), r ^ 2 * (G.curry r) a_1 ^ 2 + ∑ i, { toFun := fun x => LL i (fun x => ↑f (a + r • x)) ↑x, continuous_toFun := ⋯ } a_1 ^ 2 ∂sm = …
  congr 1;ext x
  --> x : ↑Sp  ⊢ r ^ 2 * (G.curry r) x ^ 2 + ∑ i, … x ^ 2 = r ^ 2 * gr (↑f) (a + r • ↑x)
  have n:=nsq x
  --> n : ‖↑x‖ ^ 2 = (↑x).ofLp 0 ^ 2 + (↑x).ofLp 1 ^ 2 + (↑x).ofLp 2 ^ 2
  simp at n
  --> n : 1 = (↑x).ofLp 0 ^ 2 + (↑x).ofLp 1 ^ 2 + (↑x).ofLp 2 ^ 2
  simp [G,LL,e,fdE f.1,gr,RR,Fin.sum_univ_three]
  linear_combination -r^2*(dd 0 f (a+r•x.1)^2+dd 1 f (a+r•x.1)^2+dd 2 f (a+r•x.1)^2)*n

end
noncomputable section
open Finset
open scoped RealInnerProductSpace
def Cell (a b u v Q:ℝ):=u^2≤(Q-(v-u)/(b-a))*a^2 ∧ v^2≤(Q-(v-u)/(b-a))*b^2
lemma cell {a b u v Q:ℝ} (h:Cell a b u v Q) (a0:0≤ a) (ab:a< b) {F G:ℝ→HS} (g:Continuous G) (d:∀ r,HasDerivAt F (G r) r):
    v*‖F b‖^2-u*‖F a‖^2≤∫ r in a..b,r^2*‖G r‖^2+Q*‖F r‖^2:=by
  have f:Continuous F:=Differentiable.continuous fun r=>(d r).differentiableAt
  obtain ⟨h1,h2⟩:=h
  --> h1 : u ^ 2 ≤ (Q - (v - u) / (b - a)) * a ^ 2;  h2 : v ^ 2 ≤ (Q - (v - u) / (b - a)) * b ^ 2
  have e:v=u+(v-u)/(b-a)*(b-a):=by rw [div_mul_cancel₀ _ (sub_pos.2 ab).ne'];/-> ⊢ v = u + (v - u) -/ ring
  generalize (v-u)/(b-a)=s at *
  --> s : ℝ;  h1 : u ^ 2 ≤ (Q - s) * a ^ 2;  h2 : v ^ 2 ≤ (Q - s) * b ^ 2;  e : v = u + s * (b - a)
  have b0:=a0.trans_lt ab
  --> b0 : 0 < b
  obtain ⟨m,m0,hm⟩:∃ m:ℝ,0≤ m ∧ m^2=Q-s:=⟨_,Real.sqrt_nonneg _,Real.sq_sqrt (nonneg_of_mul_nonneg_left ((sq_nonneg v).trans h2) (by positivity))⟩
  rw [←hm,←mul_pow] at h1 h2
  --> h2 : v ^ 2 ≤ (m * b) ^ 2;  h1 : u ^ 2 ≤ (m * a) ^ 2
  have x:=abs_le_of_sq_le_sq' h1 (by positivity)
  --> x : -(m * a) ≤ u ∧ u ≤ m * a
  have y:=abs_le_of_sq_le_sq' h2 (by positivity)
  --> y : -(m * b) ≤ v ∧ v ≤ m * b
  have D r:=((((hasDerivAt_id' r).sub_const a).const_mul s).const_add u).fun_mul (d r).norm_sq
  --> D : ∀ (r : ℝ), HasDerivAt (fun i => (u + s * (i - a)) * ‖F i‖ ^ 2) (s * 1 * ‖F r‖ ^ 2 + (u + s * (r - a)) * (2 * ⟪F r, G r⟫)) r
  have k:=intervalIntegral.integral_eq_sub_of_hasDerivAt (fun r _=>D r) (Continuous.intervalIntegrable (by fun_prop) a b)
  --> k : ∫ (y : ℝ) in a..b, s * 1 * ‖F y‖ ^ 2 + (u + s * (y - a)) * (2 * ⟪F y, G y⟫) = (u + s * (b - a)) * ‖F b‖ ^ 2 - (u + s * (a - a)) * ‖F a‖ ^ 2
  simp only [←e,sub_self,mul_zero,add_zero] at k
  --> k : ∫ (y : ℝ) in a..b, s * 1 * ‖F y‖ ^ 2 + (u + s * (y - a)) * (2 * ⟪F y, G y⟫) = v * ‖F b‖ ^ 2 - u * ‖F a‖ ^ 2
  rw [←k]
  --> ⊢ ∫ (y : ℝ) in a..b, s * 1 * ‖F y‖ ^ 2 + (u + s * (y - a)) * (2 * ⟪F y, G y⟫) ≤ …
  refine intervalIntegral.integral_mono_on_of_le_Ioo ab.le (Continuous.intervalIntegrable (by fun_prop) _ _) (Continuous.intervalIntegrable (by fun_prop) _ _) fun r ⟨p,q⟩=>?_
  --> r : ℝ;  x✝ : r ∈ Set.Ioo a b;  p : a < r;  q : r < b
  --> ⊢ s * 1 * ‖F r‖ ^ 2 + (u + s * (r - a)) * (2 * ⟪F r, G r⟫) ≤ r ^ 2 * ‖G r‖ ^ 2 + Q * ‖F r‖ ^ 2
  have z:(u+s*(r-a))^2≤(m*r)^2:=sq_le_sq' (by rcases le_total 0 (s+m) with h|h <;> nlinarith only [h,x.1,y.1,e,p,q]) (by rcases le_total s m with h|h <;> nlinarith only [h,x.2,y.2,e,p,q])
  generalize u+s*(r-a)=w at *
  --> w : ℝ;  z : w ^ 2 ≤ (m * r) ^ 2
  --> ⊢ s * 1 * ‖F r‖ ^ 2 + w * (2 * ⟪F r, G r⟫) ≤ r ^ 2 * ‖G r‖ ^ 2 + Q * ‖F r‖ ^ 2
  have n:=(sq_nonneg _).trans_eq (norm_sub_sq_real (w•F r) (r^2•G r))
  --> n : 0 ≤ ‖w • F r‖ ^ 2 - 2 * ⟪w • F r, r ^ 2 • G r⟫ + ‖r ^ 2 • G r‖ ^ 2
  simp only [norm_smul,mul_pow,Real.norm_eq_abs,sq_abs,real_inner_smul_left,real_inner_smul_right,hm] at n z
  --> n : 0 ≤ w ^ 2 * ‖F r‖ ^ 2 - 2 * (r ^ 2 * (w * ⟪F r, G r⟫)) + (r ^ 2) ^ 2 * ‖G r‖ ^ 2
  --> z : w ^ 2 ≤ (Q - s) * r ^ 2
  refine le_of_mul_le_mul_left ?_ (pow_pos (a0.trans_lt p) 2)
  --> ⊢ r ^ 2 * (s * 1 * ‖F r‖ ^ 2 + w * (2 * ⟪F r, G r⟫)) ≤ r ^ 2 * (r ^ 2 * ‖G r‖ ^ 2 + Q * ‖F r‖ ^ 2)
  nlinarith only [n,mul_le_mul_of_nonneg_right z (sq_nonneg ‖F r‖)]
lemma polar {g:Space→ℝ} (h:Integrable g):IntegrableOn (fun r:ℝ=>r^2*∫ x,g (r•x.1) ∂sm) (Set.Ioi 0) ∧ ∫ x,g x=∫ r in Set.Ioi (0:ℝ),r^2*∫ x,g (r•x.1) ∂sm := …  -- left out, as it's proved elsewhere
def ed (V:Space→ℝ) (t:ℝ) (f:DD) (x):=0.4995*gr f x+(V x-t)*f.1 x^2
lemma gri (f:DD):Integrable (gr f):=integrable_finset_sum _ fun k _=>((ts f).k k).sq.i
lemma edi {V} (v:LocallyIntegrable V) (t f):Integrable (ed V t f):=((gri f).const_mul _).add ((ts f).sq.v (v.sub (locallyIntegrable_const t)))
lemma ballB {V} (v:LocallyIntegrable V) (a:Space) (t:ℝ) (f:DD) (r:ℕ→ℝ) (N:ℕ) (r0:r 0=0) (rm:StrictMono r)
    (vc:∀ s,0< s→s< r N→ Continuous fun x:Sp=>V (a+s•x.1)) (y z w:ℕ→ℕ→ℝ)
    (h:∀ l<4,y l 0=0 ∧ 0≤ y l N ∧ ∀ c< N,Cell (r c) (r (c+1)) (y l c) (z l c) (la l+w l c/0.4995) ∧ (z l c=y l (c+1) ∨ QQ l (FF a (r (c+1)) f)=0) ∧
      ∀ x,r c<‖x-a‖→‖x-a‖< r (c+1)→w l c≤‖x-a‖^2*(V x-t)):0≤∫ x in Metric.closedBall a (r N),ed V t f x:=by
  have rp c:0≤ r c:=r0 ▸ rm.monotone (Nat.zero_le c)
  let e (s:ℝ):=s^2*∫ x,ed V t f (a+s•x.1) ∂sm
  obtain ⟨i,E⟩:=polar (((edi v t f).indicator (measurableSet_closedBall (x:=a) (ε:=r N))).comp_add_left a)
  --> i : IntegrableOn (fun r_1 => r_1 ^ 2 * ∫ (x : ↑Sp), (Metric.closedBall a (r N)).indicator (ed V t f) (a + r_1 • ↑x) ∂sm) (Set.Ioi 0) volume
  --> E : ∫ (x : Space), (Metric.closedBall a (r N)).indicator (ed V t f) (a + x) = ∫ (r_1 : ℝ) in Set.Ioi 0, r_1 ^ 2 * ∫ (x : ↑Sp), (Metric.closedBall a (r N)).indicator (ed V t f) (a + r_1 • ↑x) ∂sm
  have q:Set.EqOn (fun s:ℝ=>s^2*∫ x,(Metric.closedBall a (r N)).indicator (ed V t f) (a+s•x.1) ∂sm) ((Set.Iic (r N)).indicator e) (Set.Ioi 0):=fun s (h:0< s)=>by
    --> s : ℝ;  h : 0 < s
    --> ⊢ (fun s => s ^ 2 * ∫ (x : ↑Sp), (Metric.closedBall a (r N)).indicator (ed V t f) (a + s • ↑x) ∂sm) s = (Set.Iic (r N)).indicator e s
    by_cases k:s≤ r N <;> simp [Set.indicator,norm_smul,abs_of_pos h,k,e]
  rw [integral_add_left_eq_self,integral_indicator measurableSet_closedBall,setIntegral_congr_fun measurableSet_Ioi q,setIntegral_indicator measurableSet_Iic,Set.Ioi_inter_Iic,←intervalIntegral.integral_of_le (rp N)] at E
  --> E : ∫ (x : Space) in Metric.closedBall a (r N), ed V t f x = ∫ (x : ℝ) in 0..r N, e x
  have j:=(integrableOn_indicator_iff measurableSet_Iic).1 (i.congr_fun q measurableSet_Ioi)
  --> j : IntegrableOn e (Set.Iic (r N) ∩ Set.Ioi 0) volume
  have ii c (h:c< N):IntervalIntegrable e volume (r c) (r (c+1)):=(intervalIntegrable_iff_integrableOn_Ioc_of_le (rm (lt_add_one c)).le).2 (j.mono_set fun s k=>⟨k.2.trans (rm.monotone h),(rp c).trans_lt k.1⟩)
  have S:=intervalIntegral.sum_integral_adjacent_intervals ii
  --> S : ∑ k ∈ range N, ∫ (x : ℝ) in r k..r (k + 1), e x = ∫ (x : ℝ) in r 0..r N, e x
  rw [r0] at S
  --> S : ∑ k ∈ range N, ∫ (x : ℝ) in r k..r (k + 1), e x = ∫ (x : ℝ) in 0..r N, e x
  rw [E,←S]
  --> ⊢ 0 ≤ ∑ k ∈ range N, ∫ (x : ℝ) in r k..r (k + 1), e x
  obtain ⟨G,gc,gd,gi⟩:=shell a f
  --> G : ℝ → ↥HS;  gc : Continuous G;  gd : ∀ (r : ℝ), HasDerivAt (fun x => (FF a x) f) (G r) r
  --> gi : ∀ (r : ℝ), r ^ 2 * ‖G r‖ ^ 2 + ∑ l ∈ range 4, la l * ‖(QQ l) ((FF a r) f)‖ ^ 2 ≤ r ^ 2 * ∫ (x : ↑Sp), gr (↑f) (a + r • ↑x) ∂sm
  have fc:Continuous (FF a · f):=Differentiable.continuous fun r=>(gd r).differentiableAt
  let B c:=0.4995*∑ l∈range 4,y l c*‖QQ l (FF a (r c) f)‖^2
  refine le_trans (b:=∑ c∈range N,(B (c+1)-B c)) ?_ (sum_le_sum fun c hc=>?_)
  --> ⊢ 0 ≤ ∑ c ∈ range N, (B (c + 1) - B c)
  · rw [sum_range_sub,sub_nonneg]
    --> ⊢ B 0 ≤ B N
    refine mul_le_mul_of_nonneg_left (sum_le_sum fun l hl=>?_) (by norm_num)
    --> l : ℕ;  hl : l ∈ range 4
    --> ⊢ y l 0 * ‖(QQ l) ((FF a (r 0)) f)‖ ^ 2 ≤ y l N * ‖(QQ l) ((FF a (r N)) f)‖ ^ 2
    obtain ⟨a,b,_⟩:=h l (mem_range.1 hl)
    --> vc : ∀ (s : ℝ), 0 < s → s < r N → Continuous fun x => V (a✝ + s • ↑x)
    --> h : ∀ l < 4, y l 0 = 0 ∧ 0 ≤ y l N ∧ ∀ c < N, … ∧ (z l c = y l (c + 1) ∨ (QQ l) ((FF a✝ (r (c + 1))) f) = 0) ∧ ∀ (x : Space), r c < ‖x - a✝‖ → ‖x - a✝‖ < r (c + 1) → w l c ≤ ‖x - a✝‖ ^ 2 * (V x - t)
    --> i : IntegrableOn (fun r_1 => r_1 ^ 2 * ∫ (x : ↑Sp), (Metric.closedBall a✝ (r N)).indicator (ed V t f) (a✝ + r_1 • ↑x) ∂sm) (Set.Ioi 0) volume
    --> E : ∫ (x : Space) in Metric.closedBall a✝ (r N), ed V t f x = ∫ (x : ℝ) in 0..r N, e x
    --> q : Set.EqOn (fun s => s ^ 2 * ∫ (x : ↑Sp), (Metric.closedBall a✝ (r N)).indicator (ed V t f) (a✝ + s • ↑x) ∂sm) ((Set.Iic (r N)).indicator e) (Set.Ioi 0)
    --> gd : ∀ (r : ℝ), HasDerivAt (fun x => (FF a✝ x) f) (G r) r
    --> gi : ∀ (r : ℝ), r ^ 2 * ‖G r‖ ^ 2 + ∑ l ∈ range 4, la l * ‖(QQ l) ((FF a✝ r) f)‖ ^ 2 ≤ r ^ 2 * ∫ (x : ↑Sp), gr (↑f) (a✝ + r • ↑x) ∂sm
    --> fc : Continuous fun x => (FF a✝ x) f;  a : y l 0 = 0;  b : 0 ≤ y l N
    --> right✝ : ∀ c < N, Cell (r c) (r (c + 1)) (y l c) (z l c) (la l + w l c / 0.4995) ∧ (z l c = y l (c + 1) ∨ (QQ l) ((FF a✝ (r (c + 1))) f) = 0) ∧ ∀ (x : Space), r c < ‖x - a✝‖ → ‖x - a✝‖ < r (c + 1) → w l c ≤ ‖x - a✝‖ ^ 2 * (V x - t)
    --> ⊢ y l 0 * ‖(QQ l) ((FF a✝ (r 0)) f)‖ ^ 2 ≤ y l N * ‖(QQ l) ((FF a✝ (r N)) f)‖ ^ 2
    rw [a,zero_mul];/-> ⊢ 0 ≤ y l N * ‖(QQ l) ((FF a✝ (r N)) f)‖ ^ 2 -/ positivity
  --> c : ℕ;  hc : c ∈ range N  ⊢ B (c + 1) - B c ≤ ∫ (x : ℝ) in r c..r (c + 1), e x
  rw [mem_range] at hc
  --> hc : c < N
  have H l (hl:l∈range 4):=(h l (mem_range.1 hl)).2.2 c hc
  --> H : ∀ l ∈ range 4, Cell (r c) (r (c + 1)) (y l c) (z l c) (la l + w l c / 0.4995) ∧ (z l c = y l (c + 1) ∨ (QQ l) ((FF a (r (c + 1))) f) = 0) ∧ ∀ (x : Space), r c < ‖x - a‖ → ‖x - a‖ < r (c + 1) → w l c ≤ ‖x - a‖ ^ 2 * (V x - t)
  let k l (s:ℝ):=s^2*‖QQ l (G s)‖^2+(la l+w l c/0.4995)*‖QQ l (FF a s f)‖^2
  have kc l:Continuous (k l):=Continuous.add (by fun_prop) (continuous_const.mul (((QQ l).continuous.comp fc).norm.pow 2))
  trans ∫ s in r c..r (c+1),0.4995*∑ l∈range 4,k l s
  --> ⊢ B (c + 1) - B c ≤ ∫ (s : ℝ) in r c..r (c + 1), 0.4995 * ∑ l ∈ range 4, k l s
  · rw [intervalIntegral.integral_const_mul,intervalIntegral.integral_finset_sum fun l _=>(kc l).intervalIntegrable _ _]
    --> ⊢ B (c + 1) - B c ≤ 0.4995 * ∑ i ∈ range 4, ∫ (x : ℝ) in r c..r (c + 1), k i x
    simp only [B,←mul_sub,←sum_sub_distrib]
    --> ⊢ 0.4995 * ∑ x ∈ range 4, (y x (c + 1) * ‖(QQ x) ((FF a (r (c + 1))) f)‖ ^ 2 - y x c * ‖(QQ x) ((FF a (r c)) f)‖ ^ 2) ≤ …
    gcongr with l hl
    --> l : ℕ;  hl : l ∈ range 4
    --> ⊢ y l (c + 1) * ‖(QQ l) ((FF a (r (c + 1))) f)‖ ^ 2 - y l c * ‖(QQ l) ((FF a (r c)) f)‖ ^ 2 ≤ ∫ (x : ℝ) in r c..r (c + 1), k l x
    refine le_trans ?_ (cell (H l hl).1 (rp c) (rm (lt_add_one c)) ((QQ l).continuous.comp gc) fun s=>(QQ l).hasFDerivAt.comp_hasDerivAt s (gd s))
    --> ⊢ … ≤ z l c * ‖(QQ l) ((FF a (r (c + 1))) f)‖ ^ 2 - y l c * ‖(QQ l) ((FF a (r c)) f)‖ ^ 2
    rcases (H l hl).2.1 with u|u <;> simp [u]
  --> ⊢ ∫ (s : ℝ) in r c..r (c + 1), 0.4995 * ∑ l ∈ range 4, k l s ≤ ∫ (x : ℝ) in r c..r (c + 1), e x
  refine intervalIntegral.integral_mono_on_of_le_Ioo (rm (lt_add_one c)).le (Continuous.intervalIntegrable (continuous_const.mul (continuous_finset_sum _ fun l _=>kc l)) _ _) (ii c hc) fun s hs=>?_
  --> s : ℝ;  hs : s ∈ Set.Ioo (r c) (r (c + 1))  ⊢ 0.4995 * ∑ l ∈ range 4, k l s ≤ e s
  have sp:=(rp c).trans_lt hs.1
  --> sp : 0 < s
  have c1:Continuous fun x:Sp=>f.1 (a+s•x.1)^2:=(ts f).sq.1.continuous.comp (f:=fun x:Sp=>a+s•x.1) (by fun_prop)
  have c2:Continuous fun x:Sp=>gr f (a+s•x.1):=Continuous.comp (g:=gr f) (continuous_finset_sum _ fun k _=>((ts f).k k).sq.1.continuous) (by fun_prop)
  have c3:Continuous fun x:Sp=>(V (a+s•x.1)-t)*f.1 (a+s•x.1)^2:=((vc s sp (hs.2.trans_le (rm.monotone hc))).sub continuous_const).mul c1
  have ns (x:Sp):‖a+s•x.1-a‖=s:=by simp [norm_smul,sp.le]
  obtain ⟨m,hm,mx⟩:=exists_max_image (range 4) (w · c) (by simp)
  --> m : ℕ;  hm : m ∈ range 4;  mx : ∀ x' ∈ range 4, w x' c ≤ w m c
  have u:w m c*‖FF a s f‖^2≤ s^2*∫ x,(V (a+s•x.1)-t)*f.1 (a+s•x.1)^2 ∂sm:=by
    rw [show ‖FF a s f‖^2=∫ x,f.1 (a+s•x.1)^2 ∂sm from tln _,←integral_const_mul,←integral_const_mul]
    --> ⊢ ∫ (a_1 : ↑Sp), w m c * ↑f (a + s • ↑a_1) ^ 2 ∂sm ≤ ∫ (a_1 : ↑Sp), s ^ 2 * ((V (a + s • ↑a_1) - t) * ↑f (a + s • ↑a_1) ^ 2) ∂sm
    refine integral_mono ((spi c1).const_mul _) ((spi c3).const_mul _) fun x=>?_
    --> x : ↑Sp  ⊢ w m c * ↑f (a + s • ↑x) ^ 2 ≤ s ^ 2 * ((V (a + s • ↑x) - t) * ↑f (a + s • ↑x) ^ 2)
    have:=(H m hm).2.2 (a+s•x.1)
    --> this : r c < ‖a + s • ↑x - a‖ → ‖a + s • ↑x - a‖ < r (c + 1) → w m c ≤ ‖a + s • ↑x - a‖ ^ 2 * (V (a + s • ↑x) - t)
    rw [ns] at this
    --> this : r c < s → s < r (c + 1) → w m c ≤ s ^ 2 * (V (a + s • ↑x) - t)
    simpa only [mul_assoc] using mul_le_mul_of_nonneg_right (this hs.1 hs.2) (sq_nonneg _)
  have o:=sum_le_sum fun l hl=>mul_le_mul_of_nonneg_right (mx l hl) (sq_nonneg ‖QQ l (FF a s f)‖)
  --> o : ∑ i ∈ range 4, w i c * ‖(QQ i) ((FF a s) f)‖ ^ 2 ≤ ∑ i ∈ range 4, w m c * ‖(QQ i) ((FF a s) f)‖ ^ 2
  have p:=gi s
  --> p : s ^ 2 * ‖G s‖ ^ 2 + ∑ l ∈ range 4, la l * ‖(QQ l) ((FF a s) f)‖ ^ 2 ≤ s ^ 2 * ∫ (x : ↑Sp), gr (↑f) (a + s • ↑x) ∂sm
  rw [Qn (G s)] at p
  --> p : s ^ 2 * ∑ l ∈ range 4, ‖(QQ l) (G s)‖ ^ 2 + … ≤ …
  rw [Qn] at u
  --> u : w m c * ∑ l ∈ range 4, ‖(QQ l) ((FF a s) f)‖ ^ 2 ≤ …
  simp only [e,ed]
  --> ⊢ 0.4995 * ∑ l ∈ range 4, k l s ≤ s ^ 2 * ∫ (x : ↑Sp), 0.4995 * gr (↑f) (a + s • ↑x) + (V (a + s • ↑x) - t) * ↑f (a + s • ↑x) ^ 2 ∂sm
  rw [integral_add ((spi c2).const_mul _) (spi c3),integral_const_mul]
  --> ⊢ 0.4995 * ∑ l ∈ range 4, k l s ≤ s ^ 2 * (0.4995 * ∫ (a_1 : ↑Sp), gr (↑f) (a + s • ↑a_1) ∂sm + ∫ (a_1 : ↑Sp), (V (a + s • ↑a_1) - t) * ↑f (a + s • ↑a_1) ^ 2 ∂sm)
  simp only [k,sum_range_succ,sum_range_zero] at o p u ⊢
  --> o : 0 + w 0 c * ‖(QQ 0) ((FF a s) f)‖ ^ 2 + w 1 c * ‖(QQ 1) ((FF a s) f)‖ ^ 2 + w 2 c * ‖(QQ 2) ((FF a s) f)‖ ^ 2 + w 3 c * ‖(QQ 3) ((FF a s) f)‖ ^ 2 ≤ 0 + w m c * ‖(QQ 0) ((FF a s) f)‖ ^ 2 + w m c * ‖(QQ 1) ((FF a s) f)‖ ^ 2 + w m c * ‖(QQ 2) ((FF a s) f)‖ ^ 2 + w m c * ‖(QQ 3) ((FF a s) f)‖ ^ 2
  --> p : s ^ 2 * (0 + ‖(QQ 0) (G s)‖ ^ 2 + ‖(QQ 1) (G s)‖ ^ 2 + ‖(QQ 2) (G s)‖ ^ 2 + ‖(QQ 3) (G s)‖ ^ 2) + (0 + la 0 * ‖(QQ 0) ((FF a s) f)‖ ^ 2 + la 1 * ‖(QQ 1) ((FF a s) f)‖ ^ 2 + la 2 * ‖(QQ 2) ((FF a s) f)‖ ^ 2 + la 3 * ‖(QQ 3) ((FF a s) f)‖ ^ 2) ≤ …
  --> u : w m c * (0 + ‖(QQ 0) ((FF a s) f)‖ ^ 2 + ‖(QQ 1) ((FF a s) f)‖ ^ 2 + ‖(QQ 2) ((FF a s) f)‖ ^ 2 + ‖(QQ 3) ((FF a s) f)‖ ^ 2) ≤ …
  --> ⊢ 0.4995 * (0 + (s ^ 2 * ‖(QQ 0) (G s)‖ ^ 2 + (la 0 + w 0 c / 0.4995) * ‖(QQ 0) ((FF a s) f)‖ ^ 2) + (s ^ 2 * ‖(QQ 1) (G s)‖ ^ 2 + (la 1 + w 1 c / 0.4995) * ‖(QQ 1) ((FF a s) f)‖ ^ 2) + (s ^ 2 * ‖(QQ 2) (G s)‖ ^ 2 + (la 2 + w 2 c / 0.4995) * ‖(QQ 2) ((FF a s) f)‖ ^ 2) + (s ^ 2 * ‖(QQ 3) (G s)‖ ^ 2 + (la 3 + w 3 c / 0.4995) * ‖(QQ 3) ((FF a s) f)‖ ^ 2)) ≤ …
  linear_combination o+u+0.4995*p
def wn (L:ℝ) (k:ℤ):ℝ:= -Real.pi/L*k
def fb (L:ℝ) (k:ℤ) (x:ℝ):ℂ:=((√(2*L))⁻¹:ℝ)*Complex.exp (Complex.I*(wn L k*x:ℝ))
lemma fbP {L:ℝ} (h:0< L):Par (volume.restrict (Set.Ioc (-L) L)) (fb L):=by
  refine ⟨fun k=>.of_bound (Continuous.aestronglyMeasurable (by unfold fb;fun_prop)) ‖(√(2*L))⁻¹‖ (by simp [fb,Complex.norm_exp]),fun f m=>(parE m).1 ?_⟩
  --> f : ℝ → ℂ;  m : MemLp f 2 (volume.restrict (Set.Ioc (-L) L))
  --> ⊢ HasSum (fun x => ‖∫ (x_1 : ℝ) in Set.Ioc (-L) L, fb L x x_1 * f x_1‖ ^ 2) (∫ (x : ℝ) in Set.Ioc (-L) L, ‖f x‖ ^ 2)
  have l:-L< L:=by linarith
  have e:L- -L=2*L:=by ring
  convert (hasSum_sq_fourierCoeffOn l m).mul_left (2*L) using 1
  --> ⊢ Real.instAddCommMonoid = CommRing.toNonUnitalCommRing.toNonUnitalNonAssocCommRing.toNonUnitalNonAssocSemiring.toAddCommMonoid
  all_goals try rfl
  --> ⊢ … = fun i => 2 * L * ‖fourierCoeffOn l f i‖ ^ 2
  · ext k
    --> k : ℤ  ⊢ ‖∫ (x : ℝ) in Set.Ioc (-L) L, fb L k x * f x‖ ^ 2 = 2 * L * ‖fourierCoeffOn l f k‖ ^ 2
    have (x:ℝ):fb L k x=((√(2*L))⁻¹:ℝ)*fourier (-k) (x:AddCircle (L- -L)):=by
      rw [fb,fourier_coe_apply,e,wn];congr 2;push_cast;/-> ⊢ Complex.I * (-↑Real.pi / ↑L * ↑k * ↑x) = 2 * ↑Real.pi * Complex.I * -↑k * ↑x / (2 * ↑L) -/ ring
    rw [fourierCoeffOn_eq_integral,intervalIntegral.integral_of_le l.le]
    --> ⊢ … = 2 * L * ‖(1 / (L - -L)) • ∫ (x : ℝ) in Set.Ioc (-L) L, (fourier (-k)) ↑x • f x ∂volume‖ ^ 2
    simp only [this,mul_assoc,integral_const_mul,norm_mul,norm_smul,mul_pow,Complex.norm_real,Real.norm_eq_abs,sq_abs]
    --> ⊢ (√(2 * L))⁻¹ ^ 2 * ‖∫ (a : ℝ) in Set.Ioc (-L) L, (fourier (-k)) ↑a * f a‖ ^ 2 = 2 * (L * ((1 / (L - -L)) ^ 2 * ‖…‖ ^ 2))
    generalize ‖(_:ℂ)‖=z
    --> z : ℝ  ⊢ (√(2 * L))⁻¹ ^ 2 * z ^ 2 = 2 * (L * ((1 / (L - -L)) ^ 2 * z ^ 2))
    rw [e,inv_pow,Real.sq_sqrt (by positivity)];/-> ⊢ (2 * L)⁻¹ * z ^ 2 = 2 * (L * ((1 / (2 * L)) ^ 2 * z ^ 2)) -/ field_simp
  --> ⊢ ∫ (x : ℝ) in Set.Ioc (-L) L, ‖f x‖ ^ 2 = 2 * L * (L - -L)⁻¹ • ∫ (x : ℝ) in -L..L, ‖f x‖ ^ 2
  · rw [e,intervalIntegral.integral_of_le l.le,smul_eq_mul];/-> ⊢ ∫ (x : ℝ) in Set.Ioc (-L) L, ‖f x‖ ^ 2 = 2 * L * ((2 * L)⁻¹ * ∫ (x : ℝ) in Set.Ioc (-L) L, ‖f x‖ ^ 2 ∂volume) -/ field_simp
def Lb:Fin 3→ℝ:=![2.9,4.1,4.8]
lemma Lbp (i):0< Lb i:=by fin_cases i <;> norm_num [Lb]
lemma regE {x}:x∈region ↔ ∀ i,|x i|< Lb i:=by simp [region,Lb,Fin.forall_fin_succ]
def ph (k :Fin 3→ℤ):Space→L[ℝ]ℂ:=Complex.I•Complex.ofRealCLM.comp (∑ i,wn (Lb i) (k i)•EuclideanSpace.proj i)
def cf (k) (f:Space→ℝ):=((∏ i,(√(2*Lb i))⁻¹:ℝ):ℂ)*∫ x,Complex.exp (ph k x)*f x
lemma cfP {f} (T:Ts f) (h:∀ x,f x≠0→∀ i,|x i|≤ Lb i):HasSum (‖cf · f‖^2) (∫ x,f x^2):=by
  have m:=PiLp.volume_preserving_toLp (Fin 3)
  --> m : MeasurePreserving (WithLp.toLp 2) volume volume
  have p:=Par.pi fun i=>fbP (Lbp i)
  --> p : Par (Measure.pi fun i => volume.restrict (Set.Ioc (-Lb i) (Lb i))) fun k x => ∏ j, fb (Lb j) (k j) (x j)
  simp only [restrict_Ioc_eq_restrict_Icc,←Measure.restrict_pi_pi,←volume_pi] at p
  --> p : Par (volume.restrict (Set.univ.pi fun i => Set.Icc (-Lb i) (Lb i))) fun k x => ∏ j, fb (Lb j) (k j) (x j)
  have s:=p.sum (f:=fun x=>(f (WithLp.toLp 2 x):ℂ)) ((T.l.comp_measurePreserving m).ofReal.restrict _)
  --> s : HasSum (fun m => ‖∫ (x : Fin 3 → ℝ) in Set.univ.pi fun i => Set.Icc (-Lb i) (Lb i), (∏ j, fb (Lb j) (m j) (x j)) * ↑(f (WithLp.toLp 2 x)) ∂volume‖ ^ 2) (∫ (x : Fin 3 → ℝ) in Set.univ.pi fun i => Set.Icc (-Lb i) (Lb i), ‖↑(f (WithLp.toLp 2 x))‖ ^ 2 ∂volume)
  have z x (g:x∉Set.univ.pi fun i=>Set.Icc (-Lb i) (Lb i)):f (WithLp.toLp 2 x)=0:=by by_contra n;/-> n : ¬f (WithLp.toLp 2 x) = 0  ⊢ False -/ exact g fun i _=>abs_le.1 (h _ n i)
  have e:=(MeasurableEquiv.toLp 2 (Fin 3→ℝ)).measurableEmbedding
  --> e : MeasurableEmbedding ⇑(MeasurableEquiv.toLp 2 (Fin 3 → ℝ))
  rw [setIntegral_eq_integral_of_forall_compl_eq_zero fun x g=>by simp [z x g]] at s
  --> s : HasSum … (∫ (x : Fin 3 → ℝ), ‖↑(f (WithLp.toLp 2 x))‖ ^ 2 ∂volume)
  rw [←m.integral_comp e]
  --> ⊢ HasSum (fun x => ‖cf x f‖ ^ 2) (∫ (x : Fin 3 → ℝ), f (WithLp.toLp 2 x) ^ 2 ∂volume)
  simp only [Complex.norm_real,Real.norm_eq_abs,sq_abs] at s
  --> s : HasSum … (∫ (x : Fin 3 → ℝ), f (WithLp.toLp 2 x) ^ 2 ∂volume)
  refine s.congr_fun fun k=>?_
  --> k : Fin 3 → ℤ
  --> ⊢ ‖cf k f‖ ^ 2 = ‖∫ (x : Fin 3 → ℝ) in Set.univ.pi fun i => Set.Icc (-Lb i) (Lb i), (∏ j, fb (Lb j) (k j) (x j)) * ↑(f (WithLp.toLp 2 x)) ∂volume‖ ^ 2
  rw [setIntegral_eq_integral_of_forall_compl_eq_zero fun x g=>by simp [z x g],cf,←m.integral_comp e,←integral_const_mul]
  --> ⊢ ‖∫ (a : Fin 3 → ℝ), ↑(∏ i, (√(2 * Lb i))⁻¹) * (Complex.exp ((ph k) (WithLp.toLp 2 a)) * ↑(f (WithLp.toLp 2 a))) ∂volume‖ ^ 2 = ‖∫ (x : Fin 3 → ℝ), … ∂volume‖ ^ 2
  congr 3;ext x
  --> x : Fin 3 → ℝ
  --> ⊢ ↑(∏ i, (√(2 * Lb i))⁻¹) * (Complex.exp ((ph k) (WithLp.toLp 2 x)) * ↑(f (WithLp.toLp 2 x))) = …
  simp [fb,ph,Fin.sum_univ_three,Fin.prod_univ_three,Complex.exp_add,mul_add,-mul_eq_mul_right_iff];ring
lemma cfD {f} (T:Ts f) (k i):‖cf k (dd i f)‖^2=wn (Lb i) (k i)^2*‖cf k f‖^2:=by
  have a x:=((ph k).hasFDerivAt (x:=x)).cexp
  --> a : ∀ (x : Space), HasFDerivAt (fun x => Complex.exp ((ph k) x)) (Complex.exp ((ph k) x) • ph k) x
  have b x:HasFDerivAt (fun x=>(f x:ℂ)) _ x:=Complex.ofRealCLM.hasFDerivAt.comp x (smD T.1 x)
  --> b : ∀ (x : Space), HasFDerivAt (fun x => ↑(f x)) (Complex.ofRealCLM ∘SL fderiv ℝ f x) x
  have I {f} (T:Ts f):Integrable fun x=>Complex.exp (ph k x)*f x:=Continuous.integrable_of_hasCompactSupport (by have:=T.1.continuous;fun_prop) (T.2.comp_left Complex.ofReal_zero).mul_left
  have c x:fderiv ℝ (fun x=>Complex.exp (ph k x)) x (EuclideanSpace.single i 1)*f x=Complex.I*wn (Lb i) (k i)*(Complex.exp (ph k x)*f x):=by
    have:ph k (EuclideanSpace.single i 1)=Complex.I*wn (Lb i) (k i):=by simp [ph]
    simp only [(a x).fderiv,ContinuousLinearMap.smul_apply,this,smul_eq_mul];/-> ⊢ Complex.exp ((ph k) x) * (Complex.I * ↑(wn (Lb i) (k i))) * ↑(f x) = … -/ ring
  have d x:fderiv ℝ (fun x=>(f x:ℂ)) x (EuclideanSpace.single i 1)=dd i f x:=by rw [(b x).fderiv];/-> ⊢ (Complex.ofRealCLM ∘SL fderiv ℝ f x) (EuclideanSpace.single i 1) = ↑(dd i f x) -/ rfl
  have e:=integral_mul_fderiv_eq_neg_fderiv_mul_of_integrable (v:=EuclideanSpace.single i 1) (by simpa only [c] using (I T).const_mul _) (by simpa only [d] using I (T.k i)) (I T) (fun x _=>(a x).differentiableAt) fun x _=>(b x).differentiableAt
  --> e : ∫ (x : EuclideanSpace ℝ (Fin 3)), Complex.exp ((ph k) x) * (fderiv ℝ (fun x => ↑(f x)) x) (EuclideanSpace.single i 1) = -∫ (x : EuclideanSpace ℝ (Fin 3)), (fderiv ℝ (fun x => Complex.exp ((ph k) x)) x) (EuclideanSpace.single i 1) * ↑(f x)
  simp only [c,d,integral_const_mul] at e
  --> e : ∫ (x : EuclideanSpace ℝ (Fin 3)), Complex.exp ((ph k) x) * ↑(dd i f x) = -(Complex.I * ↑(wn (Lb i) (k i)) * ∫ (a : EuclideanSpace ℝ (Fin 3)), Complex.exp ((ph k) a) * ↑(f a))
  simp [cf,e,mul_pow];/-> ⊢ (∏ x, |√(Lb x)|⁻¹ * |√2|⁻¹) ^ 2 * (wn (Lb i) (k i) ^ 2 * ‖∫ (a : EuclideanSpace ℝ (Fin 3)), Complex.exp ((ph k) a) * ↑(f a)‖ ^ 2) = wn (Lb i) (k i) ^ 2 * ((∏ x, |√(Lb x)|⁻¹ * |√2|⁻¹) ^ 2 * ‖∫ (x : Space), Complex.exp ((ph k) x) * ↑(f x)‖ ^ 2) -/ ring
def kl (k:Fin 3→ℤ):=0.0005*∑ i,wn (Lb i) (k i)^2
lemma boxG (t):Good kl t fun f:DD=>t*(∫ x,f.1 x^2)≤0.0005*∑ i,∫ x,dd i f x^2:=by
  have I k (f:DD):Integrable fun x=>Complex.exp (ph k x)*f.1 x:=Continuous.integrable_of_hasCompactSupport (by have:=(ts f).1.continuous;fun_prop) ((ts f).2.comp_left Complex.ofReal_zero).mul_left
  let C k:DD→ₗ[ℝ]ℂ:=⟨⟨fun f=>cf k f,fun f g=>by simp [cf,mul_add,integral_add (I k f) (I k g)]⟩,fun c f=>by simp [cf,mul_left_comm _ (c:ℂ),integral_const_mul]⟩
  refine ⟨fun k=>(Complex.reLm+Complex.imLm)∘ₗC k,fun f h=>?_⟩
  --> f : ↥DD;  h : ∀ (i : Fin 3 → ℤ), kl i < t → ((fun k => (Complex.reLm + Complex.imLm) ∘ₗ C k) i) f = 0
  --> ⊢ (fun f => t * ∫ (x : Space), ↑f x ^ 2 ≤ 5e-4 * ∑ i, ∫ (x : Space), dd i (↑f) x ^ 2) f
  have z k (g:kl k< t):cf k f=0:=by
    have a:=h k g
    --> a : ((fun k => (Complex.reLm + Complex.imLm) ∘ₗ C k) k) f = 0
    have b:=h (-k) (by simpa [kl,wn] using g)
    --> b : ((fun k => (Complex.reLm + Complex.imLm) ∘ₗ C k) (-k)) f = 0
    have c:cf (-k) f=starRingEnd ℂ (cf k f):=by simp [cf,←integral_conj,←Complex.exp_conj,ph,wn]
    simp [C,c] at a b
    --> a : (cf k ↑f).re + (cf k ↑f).im = 0;  b : (cf k ↑f).re + -(cf k ↑f).im = 0
    apply Complex.ext <;> simp <;> linarith
  have s x (n:f.1 x≠0) i:|x i|≤ Lb i:=(regE.1 (not_not.1 (mt (f.2.2 x) n)) i).le
  refine hasSum_le (fun k=>?_) ((cfP (ts f) s).mul_left t) ((hasSum_sum fun i _=>cfP ((ts f).k i) fun x n j=>?_).mul_left _)
  --> k : Fin 3 → ℤ  ⊢ t * ‖cf k ↑f‖ ^ 2 ≤ 5e-4 * ∑ i, ‖cf k (dd i ↑f)‖ ^ 2
  · simp only [cfD (ts f),←sum_mul,←mul_assoc]
    --> ⊢ t * ‖cf k ↑f‖ ^ 2 ≤ (5e-4 * ∑ i, wn (Lb i) (k i) ^ 2) * ‖cf k ↑f‖ ^ 2
    rcases lt_or_ge (kl k) t with g|g
    --> g : kl k < t
    · simp [z k g]
    --> g : t ≤ kl k
    · exact mul_le_mul_of_nonneg_right g (sq_nonneg _)
  --> i : Fin 3;  x✝ : i ∈ univ;  x : Space;  n : dd i (↑f) x ≠ 0;  j : Fin 3  ⊢ |x.ofLp j| ≤ Lb j
  · exact closure_minimal (t:={x:Space| |x j|≤ Lb j}) (fun x n=>s x n j) (isClosed_le (by fun_prop) (by fun_prop)) (support_fderiv_subset ℝ (f:=f.1) fun e=>n (by simp [dd,e]))
def th (L:ℝ):=1+√(Real.pi/(0.005*(Real.pi/L)^2))
lemma theta {L} (h:0< L) (s:Finset ℤ):∑ k∈s,Real.exp (-0.005*wn L k^2)≤ th L:=by
  unfold th
  --> ⊢ ∑ k ∈ s, Real.exp (-5e-3 * wn L k ^ 2) ≤ 1 + √(Real.pi / (5e-3 * (Real.pi / L) ^ 2))
  have p:0<0.005*(Real.pi/L)^2:=by positivity
  have e k:-0.005*wn L k^2= -(0.005*(Real.pi/L)^2)*(k:ℝ)^2:=by unfold wn;/-> ⊢ -5e-3 * (-Real.pi / L * ↑k) ^ 2 = -(5e-3 * (Real.pi / L) ^ 2) * ↑k ^ 2 -/ ring
  simp only [e]
  --> ⊢ ∑ x ∈ s, Real.exp (-(5e-3 * (Real.pi / L) ^ 2) * ↑x ^ 2) ≤ 1 + √(Real.pi / (5e-3 * (Real.pi / L) ^ 2))
  generalize 0.005*(Real.pi/L)^2=a at p
  --> a : ℝ;  p : 0 < a  ⊢ ∑ x ∈ s, Real.exp (-a * ↑x ^ 2) ≤ 1 + √(Real.pi / a)
  have A:AntitoneOn (fun x=>Real.exp (-a*x^2)) (Set.Ici 0):=fun x (h:0≤ x) y _ l=>by simp only [neg_mul];/-> x : ℝ;  h : 0 ≤ x;  y : ℝ;  x✝ : y ∈ Set.Ici 0;  l : x ≤ y  ⊢ Real.exp (-(a * y ^ 2)) ≤ Real.exp (-(a * x ^ 2)) -/ gcongr
  have i:=(integrable_exp_neg_mul_sq p).integrableOn (s:=Set.Ioi 0)
  --> i : IntegrableOn (fun x => Real.exp (-a * x ^ 2)) (Set.Ioi 0) volume
  have S:=A.summable_of_integrableOn_Ioi_zero i fun _ _=>by positivity
  --> S : Summable fun n => Real.exp (-a * ↑n ^ 2)
  have x:=A.tsum_le_integral i fun _ _=>by positivity
  --> x : ∑' (n : ℕ), Real.exp (-a * ↑n ^ 2) ≤ Real.exp (-a * 0 ^ 2) + ∫ (x : ℝ) in Set.Ioi 0, Real.exp (-a * x ^ 2)
  have y:=A.tsum_add_one_le_integral i fun _ _=>by positivity
  --> y : ∑' (n : ℕ), Real.exp (-a * ↑(n + 1) ^ 2) ≤ ∫ (x : ℝ) in Set.Ioi 0, Real.exp (-a * x ^ 2)
  have H:=HasSum.of_nat_of_neg_add_one (f:=fun k:ℤ=>Real.exp (-a*(k:ℝ)^2)) S.hasSum (((summable_nat_add_iff 1).2 S).hasSum.congr_fun fun n=>by push_cast;/-> n : ℕ  ⊢ Real.exp (-a * (-(↑n + 1)) ^ 2) = Real.exp (-a * (↑n + 1) ^ 2) -/ rw [neg_sq])
  --> H : HasSum (fun k => Real.exp (-a * ↑k ^ 2)) (∑' (b : ℕ), Real.exp (-a * ↑b ^ 2) + ∑' (b : ℕ), Real.exp (-a * ↑(b + 1) ^ 2))
  refine (sum_le_hasSum s (fun _ _=>by positivity) H).trans ((add_le_add x y).trans ?_)
  --> ⊢ (Real.exp (-a * 0 ^ 2) + ∫ (x : ℝ) in Set.Ioi 0, Real.exp (-a * x ^ 2)) + ∫ (x : ℝ) in Set.Ioi 0, Real.exp (-a * x ^ 2) ≤ 1 + √(Real.pi / a)
  rw [integral_gaussian_Ioi];/-> ⊢ Real.exp (-a * 0 ^ 2) + √(Real.pi / a) / 2 + √(Real.pi / a) / 2 ≤ 1 + √(Real.pi / a) -/ simp [add_assoc]
lemma theta3 (s):∑ k∈s,Real.exp (-10*kl k)≤ th 2.9*th 4.1*th 4.8:=by
  refine (sum_le_sum_of_subset_of_nonneg (t:=Fintype.piFinset fun i=>s.image (· i)) (fun k h=>Fintype.mem_piFinset.2 fun i=>mem_image_of_mem _ h) fun _ _ _=>by positivity).trans ?_
  --> ⊢ ∑ i ∈ Fintype.piFinset fun i => image (fun x => x i) s, Real.exp (-10 * kl i) ≤ th 2.9 * th 4.1 * th 4.8
  refine le_trans (le_of_eq ?_) ((prod_le_prod (fun _ _=>by positivity) fun i _=>theta (Lbp i) (s.image (· i))).trans_eq (Fin.prod_univ_three _))
  --> ⊢ … = ∏ i, ∑ k ∈ image (fun x => x i) s, Real.exp (-5e-3 * wn (Lb i) k ^ 2)
  rw [prod_univ_sum];simp only [←Real.exp_sum,←mul_sum,kl,←mul_assoc];/-> ⊢ ∑ x ∈ …, Real.exp (-10 * 5e-4 * ∑ i, wn (Lb i) (x i) ^ 2) = ∑ x ∈ Fintype.piFinset fun i => image (fun x => x i) s, Real.exp (-5e-3 * ∑ i, wn (Lb i) (x i) ^ 2) -/ norm_num

end
noncomputable section
open Finset
section
open Real
def ga (s:ℝ) (a x:Space):=(√(π*s))⁻¹^3*exp (-‖x-a‖^2/s)
lemma gap (s a x):0≤ ga s a x:=by unfold ga;/-> ⊢ 0 ≤ (√(π * s))⁻¹ ^ 3 * rexp (-‖x - a‖ ^ 2 / s) -/ positivity
lemma gac (s a x):ga s a x=ga s x a:=by simp [ga,norm_sub_rev]
lemma gas (s a):Sm (ga s a):=contDiff_const.mul (((contDiff_id.sub contDiff_const).norm_sq ℝ).neg.div_const s).exp
variable {s t:ℝ}
lemma ga1 (h:0< s) (a):∫ x,ga s a x=1:=by
  simp only [ga,integral_const_mul]
  --> ⊢ (√(π * s))⁻¹ ^ 3 * ∫ (a_1 : Space), rexp (-‖a_1 - a‖ ^ 2 / s) = 1
  rw [integral_sub_right_eq_self (fun x:Space=>exp (-‖x‖^2/s))]
  --> ⊢ (√(π * s))⁻¹ ^ 3 * ∫ (x : Space), rexp (-‖x‖ ^ 2 / s) ∂volume = 1
  simp only [show ∀ x:ℝ,-x/s= -s⁻¹*x from fun x=>by ring]
  --> ⊢ (√(π * s))⁻¹ ^ 3 * ∫ (x : Space), rexp (-s⁻¹ * ‖x‖ ^ 2) ∂volume = 1
  rw [GaussianFourier.integral_rexp_neg_mul_sq_norm (by positivity),div_inv_eq_mul,rpow_div_two_eq_sqrt _ (by positivity),rpow_natCast,finrank_euclideanSpace_fin];/-> ⊢ (√(π * s))⁻¹ ^ 3 * √(π * s) ^ 3 = 1 -/ field_simp
lemma gai (h:0< s) (a):Integrable (ga s a):=integrable_of_integral_eq_one (ga1 h a)
def mid (s t:ℝ) (a b:Space):=(t/(s+t))•a+(s/(s+t))•b
lemma gam (h:0< s) (k:0< t) (a b x):ga s a x*ga t b x=ga (s+t) a b*ga (s*t/(s+t)) (mid s t a b) x:=by
  unfold ga
  --> ⊢ (√(π * s))⁻¹ ^ 3 * rexp (-‖x - a‖ ^ 2 / s) * ((√(π * t))⁻¹ ^ 3 * rexp (-‖x - b‖ ^ 2 / t)) = (√(π * (s + t)))⁻¹ ^ 3 * rexp (-‖b - a‖ ^ 2 / (s + t)) * ((√(π * (s * t / (s + t))))⁻¹ ^ 3 * rexp (-‖x - mid s t a b‖ ^ 2 / (s * t / (s + t))))
  rw [mul_mul_mul_comm,mul_mul_mul_comm _ (exp _),←exp_add,←exp_add,←mul_pow,←mul_pow,←mul_inv,←mul_inv,←sqrt_mul (by positivity),←sqrt_mul (by positivity)]
  --> ⊢ (√(π * s * (π * t)))⁻¹ ^ 3 * rexp (-‖x - a‖ ^ 2 / s + -‖x - b‖ ^ 2 / t) = (√(π * (s + t) * (π * (s * t / (s + t)))))⁻¹ ^ 3 * rexp (-‖b - a‖ ^ 2 / (s + t) + -‖x - mid s t a b‖ ^ 2 / (s * t / (s + t)))
  congr 2
  --> ⊢ (√(π * s * (π * t)))⁻¹ = (√(π * (s + t) * (π * (s * t / (s + t)))))⁻¹
  · congr 2;/-> ⊢ π * s * (π * t) = π * (s + t) * (π * (s * t / (s + t))) -/ field_simp
  --> ⊢ -‖x - a‖ ^ 2 / s + -‖x - b‖ ^ 2 / t = -‖b - a‖ ^ 2 / (s + t) + -‖x - mid s t a b‖ ^ 2 / (s * t / (s + t))
  · simp [nsq,mid];field_simp;ring
lemma gav (h:0< s) (k:0< t) (a b):∫ x,ga s a x*ga t b x=ga (s+t) a b:=by
  simp only [gam h k,integral_const_mul];/-> ⊢ ga (s + t) a b * ∫ (a_1 : Space), ga (s * t / (s + t)) (mid s t a b) a_1 = ga (s + t) a b -/ rw [ga1 (by positivity),mul_one]
lemma gaj (h:0< s) (k:0< t) (a b):Integrable fun x=>ga s a x*ga t b x:=by
  simp only [gam h k];/-> ⊢ Integrable (fun x => ga (s + t) a b * ga (s * t / (s + t)) (mid s t a b) x) volume -/ exact (gai (by positivity) _).const_mul _
def ka (s R:ℝ):=2/√(π*s)*∫ t in (0:ℝ)..1,exp (-(R/s)*t^2)
def ef (x:ℝ):=… (left out)
lemma kaE (h:0< s) (R):ka s R=2/√π*∫ t in (0:ℝ)..(√s)⁻¹,exp (-R*t^2):=by
  have:=intervalIntegral.smul_integral_comp_mul_left (a:=0) (b:=1) (fun t=>exp (-R*t^2)) (√s)⁻¹
  --> this : (√s)⁻¹ • ∫ (x : ℝ) in 0..1, rexp (-R * ((√s)⁻¹ * x) ^ 2) = ∫ (x : ℝ) in (√s)⁻¹ * 0..(√s)⁻¹ * 1, rexp (-R * x ^ 2)
  simp only [mul_zero,mul_one,mul_pow,inv_pow,sq_sqrt h.le,smul_eq_mul] at this
  --> this : (√s)⁻¹ * ∫ (x : ℝ) in 0..1, rexp (-R * (s⁻¹ * x ^ 2)) = ∫ (x : ℝ) in 0..(√s)⁻¹, rexp (-R * x ^ 2)
  rw [←this,ka,sqrt_mul pi_pos.le];/-> ⊢ 2 / (√π * √s) * ∫ (t : ℝ) in 0..1, rexp (-(R / s) * t ^ 2) = 2 / √π * ((√s)⁻¹ * ∫ (x : ℝ) in 0..1, rexp (-R * (s⁻¹ * x ^ 2))) -/ simp only [div_eq_mul_inv,mul_inv,mul_assoc,neg_mul]
lemma kaF (h:0< s) (r):r*ka s (r^2)=ef (r/√s):=by
  have:=intervalIntegral.smul_integral_comp_mul_left (a:=0) (b:=(√s)⁻¹) (fun t=>exp (-t^2)) r
  --> this : r • ∫ (x : ℝ) in 0..(√s)⁻¹, rexp (-(r * x) ^ 2) = ∫ (x : ℝ) in r * 0..r * (√s)⁻¹, rexp (-x ^ 2)
  simp only [mul_zero,mul_pow,smul_eq_mul,←neg_mul] at this
  --> this : r * ∫ (x : ℝ) in 0..(√s)⁻¹, rexp (-r ^ 2 * x ^ 2) = ∫ (x : ℝ) in 0..r * (√s)⁻¹, rexp (-x ^ 2)
  rw [kaE h,mul_left_comm,this];rfl
lemma efm:Monotone ef:=Monotone.const_mul (monotone_of_hasDerivAt_nonneg (fun x=>(Continuous.integral_hasStrictDerivAt (f:=fun t=>exp (-t^2)) (by fun_prop) 0 x).hasDerivAt) fun x=>(exp_pos _).le) (by positivity)
lemma kap (h:0< s) (R):0< ka s R:=mul_pos (by positivity) (intervalIntegral.intervalIntegral_pos_of_pos (Continuous.intervalIntegrable (by fun_prop) _ _) (fun _=>exp_pos _) one_pos)
lemma cou {r:ℝ} (h:0< r):1/r=2/√π*∫ t in Set.Ioi 0,exp (-r^2*t^2):=by
  rw [integral_gaussian_Ioi,sqrt_div pi_pos.le,sqrt_sq h.le];field_simp
lemma kal (h:0< s) {r:ℝ} (k:0< r):ka s (r^2)≤1/r:=by
  rw [cou k,kaE h,intervalIntegral.integral_of_le (by positivity)]
  --> ⊢ 2 / √π * ∫ (x : ℝ) in Set.Ioc 0 (√s)⁻¹, rexp (-r ^ 2 * x ^ 2) ∂volume ≤ 2 / √π * ∫ (t : ℝ) in Set.Ioi 0, rexp (-r ^ 2 * t ^ 2)
  exact mul_le_mul_of_nonneg_left (setIntegral_mono_set (integrable_exp_neg_mul_sq (by positivity)).integrableOn (.of_forall fun _=>(exp_pos _).le) (.of_forall fun _ h=>h.1)) (by positivity)
lemma subs (h:0≤ s) (a b):∫ u in Set.Ioi 0,π*ga (s+u) a b=2/√π*∫ t in {t|0< t ∧ s<(t^2)⁻¹},exp (-‖b-a‖^2*t^2):=by
  have e:Set.Ioi 0=(fun t=>(t^2)⁻¹-s) '' {t|0< t ∧ s<(t^2)⁻¹}:=by
    ext u;constructor
    --> u : ℝ  ⊢ u ∈ Set.Ioi 0 → u ∈ (fun t => (t ^ 2)⁻¹ - s) '' {t | 0 < t ∧ s < (t ^ 2)⁻¹}
    · intro (k:0< u)
      --> k : 0 < u
      have p:0< s+u:=by positivity
      exact ⟨(√(s+u))⁻¹,by simp [p,p.le,k],by simp [p.le]⟩
    --> u : ℝ  ⊢ u ∈ (fun t => (t ^ 2)⁻¹ - s) '' {t | 0 < t ∧ s < (t ^ 2)⁻¹} → u ∈ Set.Ioi 0
    · rintro ⟨t,k,rfl⟩;/-> t : ℝ;  k : t ∈ {t | 0 < t ∧ s < (t ^ 2)⁻¹}  ⊢ (fun t => (t ^ 2)⁻¹ - s) t ∈ Set.Ioi 0 -/ exact sub_pos.2 k.2
  rw [e,integral_image_eq_integral_abs_deriv_smul (f:=fun t=>(t^2)⁻¹-s) (s:={t|0< t ∧ s<(t^2)⁻¹}) (by measurability) (fun t k=>(((hasDerivAt_pow 2 t).inv (pow_pos k.1 2).ne').sub_const s).hasDerivWithinAt) (fun x a y b e=>by simpa [sq_eq_sq₀ a.1.le b.1.le] using e),←integral_const_mul]
  --> ⊢ ∫ (x : ℝ) in {t | 0 < t ∧ s < (t ^ 2)⁻¹}, |-(↑2 * x ^ (2 - 1)) / (x ^ 2) ^ 2| • (π * ga (s + ((x ^ 2)⁻¹ - s)) a b) = ∫ (a_1 : ℝ) in {t | 0 < t ∧ s < (t ^ 2)⁻¹}, 2 / √π * rexp (-‖b - a‖ ^ 2 * a_1 ^ 2)
  refine setIntegral_congr_fun (by measurability) fun t ⟨k,_⟩=>?_
  --> t : ℝ;  x✝ : t ∈ {t | 0 < t ∧ s < (t ^ 2)⁻¹};  k : 0 < t;  right✝ : s < (t ^ 2)⁻¹
  --> ⊢ |-(↑2 * t ^ (2 - 1)) / (t ^ 2) ^ 2| • (π * ga (s + ((t ^ 2)⁻¹ - s)) a b) = 2 / √π * rexp (-‖b - a‖ ^ 2 * t ^ 2)
  simp [ga,abs_div,abs_of_pos k,sqrt_mul pi_pos.le,k.le]
  --> ⊢ 2 * t / (t ^ 2) ^ 2 * (π * ((t * (√π)⁻¹) ^ 3 * rexp (-(‖b - a‖ ^ 2 * t ^ 2)))) = 2 / √π * rexp (-(‖b - a‖ ^ 2 * t ^ 2))
  field_simp
  --> ⊢ π = √π ^ 2
  simp [pi_pos.le]
lemma kaI (h:0< s) (a b):∫ u in Set.Ioi 0,π*ga (s+u) a b=ka s (‖b-a‖^2):=by
  rw [subs h.le,kaE h,intervalIntegral.integral_of_le (by positivity),integral_Ioc_eq_integral_Ioo]
  --> ⊢ 2 / √π * ∫ (t : ℝ) in {t | 0 < t ∧ s < (t ^ 2)⁻¹}, rexp (-‖b - a‖ ^ 2 * t ^ 2) = 2 / √π * ∫ (t : ℝ) in Set.Ioo 0 (√s)⁻¹, rexp (-‖b - a‖ ^ 2 * t ^ 2) ∂volume
  congr 3;ext t
  --> t : ℝ  ⊢ t ∈ {t | 0 < t ∧ s < (t ^ 2)⁻¹} ↔ t ∈ Set.Ioo 0 (√s)⁻¹
  refine and_congr_right fun k=>?_
  --> k : 0 < t  ⊢ s < (t ^ 2)⁻¹ ↔ t < (√s)⁻¹
  rw [←sqrt_inv,lt_sqrt k.le,lt_inv_comm₀ h (by positivity)]
lemma kaJ (h:0< s) (a b):IntegrableOn (fun u=>π*ga (s+u) a b) (Set.Ioi 0):=Integrable.of_integral_ne_zero (kaI h a b ▸ (kap h _).ne')
lemma conv0 (h:0≤ s) (k:0< t) (a b):∫ x,(∫ u in Set.Ioi 0,π*ga (s+u) a x)*ga t b x=ka (s+t) (‖b-a‖^2):=by
  have p:∀ᵐ u ∂volume.restrict (Set.Ioi 0),0< s+u:=(ae_restrict_mem measurableSet_Ioi).mono fun u (g:0< u)=>by positivity
  have e:(fun u=>π*ga (s+t+u) a b)=ᵐ[volume.restrict (Set.Ioi 0)] fun u=>∫ x,π*ga (s+u) a x*ga t b x:=p.mono fun u g=>by simp only [mul_assoc,integral_const_mul,gav g k,add_right_comm]
  simp only [←integral_mul_const]
  --> ⊢ ∫ (x : Space), ∫ (a_1 : ℝ) in Set.Ioi 0, π * ga (s + a_1) a x * ga t b x = ka (s + t) (‖b - a‖ ^ 2)
  rw [←kaI (by positivity),integral_congr_ae e]
  --> ⊢ … = ∫ (a_1 : ℝ) in Set.Ioi 0, ∫ (x : Space), π * ga (s + a_1) a x * ga t b x
  refine (integral_integral_swap ((integrable_prod_iff (Measurable.aestronglyMeasurable (by unfold ga;fun_prop))).2 ⟨p.mono fun u g=>?_,?_⟩)).symm
  --> u : ℝ;  g : 0 < s + u
  --> ⊢ Integrable (fun y => Function.uncurry (fun a_1 x => π * ga (s + a_1) a x * ga t b x) (u, y)) volume
  · simpa [mul_assoc] using (gaj g k a b).const_mul π
  --> ⊢ Integrable (fun x => ∫ (y : Space), ‖Function.uncurry (fun a_1 x => π * ga (s + a_1) a x * ga t b x) (x, y)‖) (volume.restrict (Set.Ioi 0))
  · simpa [abs_of_nonneg (gap _ _ _),abs_of_pos pi_pos] using Integrable.congr (kaJ (by positivity) a b) e
lemma conv1 (k:0< t) (a b):∫ x,1/‖x-a‖*ga t b x=ka t (‖b-a‖^2):=by
  refine Eq.trans (integral_congr_ae ?_) ((conv0 le_rfl k a b).trans (by simp))
  --> ⊢ (fun x => 1 / ‖x - a‖ * ga t b x) =ᵐ[volume] fun a_1 => (∫ (u : ℝ) in Set.Ioi 0, π * ga (0 + u) a a_1) * ga t b a_1
  filter_upwards [volume.ae_ne a] with x h
  --> x : Space;  h : x ≠ a
  --> ⊢ 1 / ‖x - a‖ * ga t b x = (∫ (u : ℝ) in Set.Ioi 0, π * ga (0 + u) a x) * ga t b x
  rw [subs le_rfl,cou (norm_pos_iff.2 (sub_ne_zero.2 h))]
  --> ⊢ (2 / √π * ∫ (t : ℝ) in Set.Ioi 0, rexp (-‖x - a‖ ^ 2 * t ^ 2)) * ga t b x = (2 / √π * ∫ (t : ℝ) in {t | 0 < t ∧ 0 < (t ^ 2)⁻¹}, rexp (-‖x - a‖ ^ 2 * t ^ 2)) * ga t b x
  congr 4;ext t;/-> k : 0 < t✝  ⊢ t ∈ Set.Ioi 0 ↔ t ∈ {t | 0 < t ∧ 0 < (t ^ 2)⁻¹} -/ exact ⟨fun (h:0< t)=>⟨h,by positivity⟩,And.left⟩
lemma conv2 (h:0< s) (k:0< t) (a b):∫ x,ka s (‖x-a‖^2)*ga t b x=ka (s+t) (‖b-a‖^2):=by simpa only [kaI h] using conv0 h.le k a b
lemma iss {X I J:Type} [MeasurableSpace X] {μ:Measure X} {f:I→J→X→ℝ} {s:Finset I} {t:Finset J} (h:∀ i j,Integrable (f i j) μ):∫ x,∑ i∈s,∑ j∈t,f i j x ∂μ=∑ i∈s,∑ j∈t,∫ x,f i j x ∂μ:=by
  rw [integral_finset_sum _ fun i _=>integrable_finset_sum _ fun j _=>h i j]
  --> ⊢ ∑ i ∈ s, ∫ (a : X), ∑ i_1 ∈ t, f i i_1 a ∂μ = ∑ i ∈ s, ∑ j ∈ t, ∫ (x : X), f i j x ∂μ
  exact sum_congr rfl fun i _=>integral_finset_sum _ fun j _=>h i j
lemma kpd {I:Type} [Fintype I] (q s:I→ℝ) (a:I→Space) (h:∀ i,0< s i):0≤∑ i,∑ j,q i*q j*ka (s i+s j) (‖a j-a i‖^2):=by
  have p i j:=add_pos (h i) (h j)
  --> p : ∀ (i j : I), 0 < s i + s j
  simp only [←kaI (p _ _),←integral_const_mul]
  --> ⊢ 0 ≤ ∑ x, ∑ x_1, ∫ (a_1 : ℝ) in Set.Ioi 0, q x * q x_1 * (π * ga (s x + s x_1 + a_1) (a x) (a x_1))
  rw [←iss fun i j=>(kaJ (p i j) _ _).const_mul _]
  --> ⊢ 0 ≤ ∫ (x : ℝ) in Set.Ioi 0, ∑ i, ∑ j, q i * q j * (π * ga (s i + s j + x) (a i) (a j))
  refine setIntegral_nonneg measurableSet_Ioi fun u (k:0< u)=>?_
  --> u : ℝ;  k : 0 < u  ⊢ 0 ≤ ∑ i, ∑ j, q i * q j * (π * ga (s i + s j + u) (a i) (a j))
  have g i:0< s i+u/2:=by linarith [h i]
  simp only [show ∀ i j,s i+s j+u=(s i+u/2)+(s j+u/2) from fun _ _=>by ring,←gav (g _) (g _),←integral_const_mul]
  --> ⊢ 0 ≤ ∑ x, ∑ x_1, ∫ (a_1 : Space), q x * q x_1 * (π * (ga (s x + u / 2) (a x) a_1 * ga (s x_1 + u / 2) (a x_1) a_1))
  rw [←iss fun i j=>((gaj (g i) (g j) _ _).const_mul _).const_mul _]
  --> ⊢ 0 ≤ ∫ (x : Space), ∑ i, ∑ j, q i * q j * (π * (ga (s i + u / 2) (a i) x * ga (s j + u / 2) (a j) x))
  refine integral_nonneg fun x=>(mul_nonneg pi_pos.le (mul_self_nonneg (∑ i,q i*ga (s i+u/2) (a i) x))).trans_eq ?_
  --> x : Space  ⊢ π * ((∑ i, q i * ga (s i + u / 2) (a i) x) * ∑ i, q i * ga (s i + u / 2) (a i) x) = …
  rw [sum_mul_sum];simp only [mul_sum];congr! 2;/-> x✝¹ : I;  a✝¹ : x✝¹ ∈ univ;  x✝ : I;  a✝ : x✝ ∈ univ  ⊢ π * (q x✝¹ * ga (s x✝¹ + u / 2) (a x✝¹) x * (q x✝ * ga (s x✝ + u / 2) (a x✝) x)) = q x✝¹ * q x✝ * (π * (ga (s x✝¹ + u / 2) (a x✝¹) x * ga (s x✝ + u / 2) (a x✝) x)) -/ ring
lemma tri {n} (f:Fin n→Fin n→ℝ) (h:∀ i j,f i j=f j i):∑ i,∑ j,f i j=2*(∑ i,∑ j∈Iio i,f i j)+∑ i,f i i := …  -- left out, as it's much like another proof
lemma ons {I:Type} [Fintype I] (q t:I→ℝ) (a:I→Space) (h:∀ i,0< t i) (x:Cf 41) (hx:x.Injective) (s:Fin 41→ℝ) (g:∀ i,0< s i):
    ∑ i,((∑ j,q j*ka (s i+t j) (‖x i-a j‖^2))-ka (s i+s i) 0/2)≤ ee x+(∑ i,∑ j,q i*q j*ka (t i+t j) (‖a j-a i‖^2))/2:=by
  have p:=kpd (Sum.elim (fun _=> -1) q) (Sum.elim s t) (Sum.elim x a) (by simp [g,h])
  --> p : 0 ≤ ∑ i, ∑ j, Sum.elim (fun x => -1) q i * Sum.elim (fun x => -1) q j * ka (Sum.elim s t i + Sum.elim s t j) (‖Sum.elim x a j - Sum.elim x a i‖ ^ 2)
  simp [Fintype.sum_sum_type,sum_add_distrib] at p
  --> p : 0 ≤ -∑ a₂, ∑ x_1, q a₂ * ka (t a₂ + s x_1) (‖x x_1 - a a₂‖ ^ 2) + ∑ x_1, ∑ x_2, ka (s x_1 + s x_2) (‖x x_2 - x x_1‖ ^ 2) + (-∑ x_1, ∑ x_2, q x_2 * ka (s x_1 + t x_2) (‖a x_2 - x x_1‖ ^ 2) + ∑ a₂, ∑ a₂_1, q a₂ * q a₂_1 * ka (t a₂ + t a₂_1) (‖a a₂_1 - a a₂‖ ^ 2))
  rw [tri (fun i j=>ka (s i+s j) (‖x j-x i‖^2)) (by simp [add_comm,norm_sub_rev]),sum_comm (s:=(univ:Finset I)) (t:=(univ:Finset (Fin 41)))] at p
  --> p : 0 ≤ -∑ y, ∑ x_1, q x_1 * ka (t x_1 + s y) (‖x y - a x_1‖ ^ 2) + (2 * ∑ i, ∑ j < i, ka (s i + s j) (‖x j - x i‖ ^ 2) + ∑ i, ka (s i + s i) (‖x i - x i‖ ^ 2)) + …
  have e:∑ i,∑ j∈Iio i,ka (s i+s j) (‖x j-x i‖^2)≤ ee x:=sum_le_sum fun i _=>sum_le_sum fun j k=>by
    --> i : Fin 41;  x✝ : i ∈ univ;  j : Fin 41;  k : j ∈ Iio i
    --> ⊢ ka (s i + s j) (‖x j - x i‖ ^ 2) ≤ 1 / ‖x i - x j‖
    rw [norm_sub_rev];/-> ⊢ ka (s i + s j) (‖x i - x j‖ ^ 2) ≤ 1 / ‖x i - x j‖ -/ exact kal (add_pos (g i) (g j)) (norm_pos_iff.2 (sub_ne_zero.2 (hx.ne (mem_Iio.1 k).ne')))
  simp [norm_sub_rev (a _) (x _),add_comm (t _) (s _)] at p
  --> p : 0 ≤ -∑ x_1, ∑ x_2, q x_2 * ka (s x_1 + t x_2) (‖x x_1 - a x_2‖ ^ 2) + (… + ∑ x, ka (s x + s x) 0) + (-∑ x_1, ∑ x_2, q x_2 * ka (s x_1 + t x_2) (‖x x_1 - a x_2‖ ^ 2) + …)
  rw [sum_sub_distrib,←sum_div];/-> ⊢ ∑ x_1, ∑ j, q j * ka (s x_1 + t j) (‖x x_1 - a j‖ ^ 2) - (∑ i, ka (s i + s i) 0) / 2 ≤ … -/ linarith
lemma aeI:∀ᵐ x:Cf 41,x.Injective:=by
  refine ae_all_iff.2 fun i=>ae_all_iff.2 fun j=>?_
  --> i j : Fin 41  ⊢ ∀ᵐ (a : Cf 41), a i = a j → i = j
  by_cases h:i=j
  --> h : i = j
  · simp [h]
  --> h : ¬i = j
  have:=Measure.addHaar_submodule (volume:Measure (Cf 41)) (LinearMap.eqLocus (LinearMap.proj i:Cf 41→ₗ[ℝ]Space) (LinearMap.proj j)) fun e=>by
    --> e : (LinearMap.proj i).eqLocus (LinearMap.proj j) = ⊤  ⊢ False
    simpa [h] using Submodule.eq_top_iff'.1 e (Pi.single j (EuclideanSpace.single 0 1)) |>.symm
  --> this : volume ↑((LinearMap.proj i).eqLocus (LinearMap.proj j)) = 0
  exact (measure_eq_zero_iff_ae_notMem.1 this).mono fun x a b=>(a b).elim
end

end
noncomputable section
open Finset Numerics
open scoped RealInnerProductSpace
lemma kkE:kk=ka:=by ext s R;/-> s R : ℝ  ⊢ kk s R = ka s R -/ simp [kk,ka,boys]
def nu (A:Fin 2):=if A=0 then nA else nB
lemma nud (A B):‖nu B-nu A‖=if A=B then 0 else 4.228:=by fin_cases A <;> fin_cases B <;> simp [nu,nAB,norm_sub_rev nB]
def cl (A:ℕ) (s r:ℝ):=∑ j:Fin 17,qd A j*ka (s+td j) (r^2)
def at' (A:ℕ) (s r:ℝ):=cl A s r-(if A=0 then 24 else 17)/r
def Us (s:ℝ) (x:Space):=∑ A:Fin 2,cl A s ‖x-nu A‖+sf s
def UU (x):=(range 300).sup' (by simp) fun j=>Us (sd j) x
lemma kac (s):Continuous (ka s):=by unfold ka;/-> ⊢ Continuous fun R => 2 / √(Real.pi * s) * ∫ (t : ℝ) in 0..1, Real.exp (-(R / s) * t ^ 2) -/ fun_prop
lemma UUc:Continuous UU:=Continuous.finset_sup'_apply _ fun j _=>by have:=kac;unfold Us cl;/-> this : ∀ (s : ℝ), Continuous (ka s)  ⊢ Continuous fun x => ∑ A, ∑ j_1, qd ↑A ↑j_1 * ka (sd j + td ↑j_1) (‖x - nu A‖ ^ 2) + sf (sd j) -/ fun_prop
def VV (x):=Vn x+UU x
lemma VVl:LocallyIntegrable VV:=Vnl.add UUc.locallyIntegrable
lemma VVb (A:Fin 2) {j} (h:j<300) (x):at' A (sd j) ‖x-nu A‖+at' (1-A.1) (sd j) ‖x-nu (1-A)‖+sf (sd j)≤ VV x:=by
  have:Us (sd j) x≤ UU x:=le_sup' (fun j=>Us (sd j) x) (mem_range.2 h)
  fin_cases A <;> simp [Us,at',VV,Vn,nu] at this ⊢ <;> linarith
lemma RAp (A):0< RA A ∧ RA A<4.228:=by unfold RA;/-> ⊢ (0 < if A = 0 then 2.15 else 2.078) ∧ (if A = 0 then 2.15 else 2.078) < 4.228 -/ split_ifs <;> norm_num
lemma rrm (A):StrictMono (rr A):=fun a b h=>by have:=(RAp A).1;unfold rr;/-> this : 0 < RA A  ⊢ RA A * (↑a / 120000) ^ 2 < RA A * (↑b / 120000) ^ 2 -/ gcongr
lemma rrp (A c):0≤ rr A c:=mul_nonneg (RAp A).1.le (sq_nonneg _)
lemma rrN (A):rr A 120000=RA A:=by simp [rr]
lemma zeb (F:Facts) {A} (a:A<2) {s r u:ℝ} (h:0< s) (l:r≤ u) (p:0< u):min 0 (ze A s r)≤ u*at' A s u:=by
  refine (min_le_right _ _).trans ?_
  --> ⊢ ze A s r ≤ u * at' A s u
  rw [at',mul_sub,mul_div_cancel₀ _ p.ne',ze,sum_range,cl,mul_sum]
  --> ⊢ (∑ i, qd A ↑i * erf (r / √(s + td ↑i)) - if A = 0 then 24.0 else 17.0) ≤ ∑ i, u * (qd A ↑i * ka (s + td ↑i) (u ^ 2)) - if A = 0 then 24 else 17
  refine sub_le_sub (sum_le_sum fun j _=>?_) (by split_ifs <;> norm_num)
  --> j : Fin 17;  x✝ : j ∈ univ
  --> ⊢ qd A ↑j * erf (r / √(s + td ↑j)) ≤ u * (qd A ↑j * ka (s + td ↑j) (u ^ 2))
  have k:=F.1 j j.2
  --> k : 0 < td ↑j ∧ ∀ A < 2, 0 ≤ qd A ↑j
  rw [mul_left_comm,kaF (add_pos h k.1)]
  --> ⊢ qd A ↑j * erf (r / √(s + td ↑j)) ≤ qd A ↑j * ef (u / √(s + td ↑j))
  exact mul_le_mul_of_nonneg_left (efm (by gcongr)) (k.2 A a)
lemma farb (F:Facts) {A} (a:A<2) {s r u:ℝ} (h:0< s) (l:r≤ u) (p:0< r):far A s r≤ at' A s u:=by
  have:=zeb F a h l (p.trans_le l)
  --> this : min 0 (ze A s r) ≤ u * at' A s u
  rw [far,div_le_iff₀ p]
  --> ⊢ min 0 (ze A s r) ≤ at' A s u * r
  rcases le_total 0 (at' A s u) with g|g <;> nlinarith [min_le_left 0 (ze A s r)]
lemma wcb (F:Facts) (A:Fin 2) {c} (h:c<120000) (t x) (a:rr A c<‖x-nu A‖) (b:‖x-nu A‖< rr A (c+1)):wc A c t≤‖x-nu A‖^2*(VV x-t):=by
  have p:=F.2.2.1 A A.2 c (by omega)
  --> p : pick (↑A) c < 300
  have s:=F.2.1 _ p
  --> s : 0 < sd (pick (↑A) c)
  have r0:=rrp A c
  --> r0 : 0 ≤ rr (↑A) c
  have z:=zeb F A.2 s a.le (r0.trans_lt a)
  --> z : min 0 (ze (↑A) (sd (pick (↑A) c)) (rr (↑A) c)) ≤ ‖x - nu A‖ * at' (↑A) (sd (pick (↑A) c)) ‖x - nu A‖
  have d:=dist_triangle_left (nu A) (nu (1-A)) x
  --> d : dist (nu A) (nu (1 - A)) ≤ dist x (nu A) + dist x (nu (1 - A))
  simp only [dist_eq_norm,nud,if_neg (show 1-A≠A by fin_cases A <;> decide)] at d
  --> d : 4.228 ≤ ‖x - nu A‖ + ‖x - nu (1 - A)‖
  have f:=farb F (A:=1-A.1) (r:=4.228-rr A (c+1)) (u:=‖x-nu (1-A)‖) (by omega) s (by linarith) (by linarith [(rrm A).monotone (show c+1≤120000 from h),rrN A,(RAp A).2])
  --> f : far (1 - ↑A) (sd (pick (↑A) c)) (4.228 - rr (↑A) (c + 1)) ≤ at' (1 - ↑A) (sd (pick (↑A) c)) ‖x - nu (1 - A)‖
  have v:=VVb A p x
  --> v : at' (↑A) (sd (pick (↑A) c)) ‖x - nu A‖ + at' (1 - ↑A) (sd (pick (↑A) c)) ‖x - nu (1 - A)‖ + sf (sd (pick (↑A) c)) ≤ VV x
  generalize ‖x-nu A‖=r at *
  --> r : ℝ;  a : rr (↑A) c < r;  b : r < rr (↑A) (c + 1)
  --> z : min 0 (ze (↑A) (sd (pick (↑A) c)) (rr (↑A) c)) ≤ r * at' (↑A) (sd (pick (↑A) c)) r
  --> d : 4.228 ≤ r + ‖x - nu (1 - A)‖
  --> v : at' (↑A) (sd (pick (↑A) c)) r + … + sf (sd (pick (↑A) c)) ≤ VV x
  --> ⊢ wc (↑A) c t ≤ r ^ 2 * (VV x - t)
  have rp:=r0.trans a.le
  --> rp : 0 ≤ r
  have m:min (rr A c^2*(uc A c-t)) (rr A (c+1)^2*(uc A c-t))≤ r^2*(uc A c-t):=by
    rcases le_total 0 (uc A c-t) with g|g
    --> g : 0 ≤ uc (↑A) c - t
    · exact (min_le_left _ _).trans (by gcongr)
    --> g : uc (↑A) c - t ≤ 0
    · exact (min_le_right _ _).trans (mul_le_mul_of_nonpos_right (by gcongr) g)
  have n:=mul_le_mul_of_nonpos_left b.le (min_le_left 0 (ze A (sd (pick A c)) (rr A c)))
  --> n : min 0 (ze (↑A) (sd (pick (↑A) c)) (rr (↑A) c)) * rr (↑A) (c + 1) ≤ min 0 (ze (↑A) (sd (pick (↑A) c)) (rr (↑A) c)) * r
  refine (add_le_add n m).trans ?_
  --> ⊢ min 0 (ze (↑A) (sd (pick (↑A) c)) (rr (↑A) c)) * r + r ^ 2 * (uc (↑A) c - t) ≤ r ^ 2 * (VV x - t)
  unfold uc
  --> ⊢ … + r ^ 2 * (far (1 - ↑A) (sd (pick (↑A) c)) (4.228 - rr (↑A) (c + 1)) + sf (sd (pick (↑A) c)) - t) ≤ r ^ 2 * (VV x - t)
  linear_combination r*z+r^2*v+r^2*f
abbrev Ix (A:ℕ):=Σ l:Fin 4,Fin (cnt A l)×Fin (2*l.1+1)
def lv (A) (i:Ix A):=lev A i.1 i.2.1
lemma ballG (F:Facts) (A:Fin 2) {t} (h:t≤ sc 0):Good (lv A) t fun f:DD=>0≤∫ x in Metric.closedBall (nu A) (RA A),ed VV t f x:=by
  have ⟨_,_,_,_,F5,F6,_⟩:=F
  --> left✝³ : ∀ j < 17, 0 < td j ∧ ∀ A < 2, 0 ≤ qd A j;  left✝² : ∀ j < 300, 0 < sd j
  --> left✝¹ : ∀ A < 2, ∀ c < 120001, pick A c < 300
  --> left✝ : 1 ≤ sc 0 ∧ sc 0 ≤ far 0 (sd (pick 0 120000)) (RA 0) + far 1 (sd (pick 0 120000)) (RA 1) + sf (sd (pick 0 120000))
  --> F5 : ∀ A < 2, ∀ l < 4, sc 0 ≤ lev A l (cnt A l) ∧ ∀ j < cnt A l, l < 3 ∧ 1 ≤ lev A l j
  --> F6 : ∀ A < 2, ∀ l < 4, ∀ j < cnt A l + 1, yd (row A l j) 0 = 0 ∧ 0 ≤ yd (row A l j) 120000 ∧ ∀ c < 120000, yd (row A l j) c ^ 2 ≤ mm A l j c * rr A c ^ 2 ∧ zd (row A l j) j c ^ 2 ≤ mm A l j c * rr A (c + 1) ^ 2
  have e l:∃ j,l<4→t≤ lev A l j:=⟨cnt A l,fun g=>h.trans (F5 A A.2 l g).1⟩
  let j l:=Nat.find (e l)
  have jl l:j l≤ cnt A l:=Nat.find_min' _ fun g=>h.trans (F5 A A.2 l g).1
  let k l:=row A l (j l)
  refine ⟨fun i=>(innerSL ℝ (Jp (YY i.1 i.2.2))).toLinearMap∘ₗFF (nu A) (rr A (nod (k i.1) i.2.1)),fun f z=>?_⟩
  --> f : ↥DD
  --> z : ∀ (i : Ix ↑A), lv (↑A) i < t → ((fun i => ↑((innerSL ℝ) (Jp (YY (↑i.fst) i.snd.2))) ∘ₗ FF (nu A) (rr (↑A) (nod (k ↑i.fst) ↑i.snd.1))) i) f = 0
  --> ⊢ (fun f => 0 ≤ ∫ (x : Space) in Metric.closedBall (nu A) (RA ↑A), ed VV t f x) f
  rw [←rrN]
  --> ⊢ (fun f => 0 ≤ ∫ (x : Space) in Metric.closedBall (nu A) (rr (↑A) 120000), ed VV t f x) f
  refine ballB VVl _ t f _ _ (by simp [rr]) (rrm A) (fun s p q=>?_) (fun l=>yd (k l)) (fun l=>zd (k l) (j l)) (fun l c=>wc A c (lev A l (j l))) fun l hl=>?_
  --> s : ℝ;  p : 0 < s;  q : s < rr (↑A) 120000  ⊢ Continuous fun x => VV (nu A + s • ↑x)
  · have c B (z:ℝ):Continuous fun x:Sp=>z/‖nu A+s•x.1-nu B‖:=continuous_const.div (by fun_prop) fun x e=>by
      --> B : Fin 2;  z : ℝ;  x : ↑Sp;  e : ‖nu A + s • ↑x - nu B‖ = 0  ⊢ False
      have d:=nud A B
      --> d : ‖nu B - nu A‖ = if A = B then 0 else 4.228
      rw [←sub_eq_zero.1 (norm_eq_zero.1 e)] at d
      --> d : ‖nu A + s • ↑x - nu A‖ = if A = B then 0 else 4.228
      simp [norm_smul,abs_of_pos p] at d
      --> d : s = if A = B then 0 else 4.228
      split_ifs at d <;> linarith [rrN A,(RAp A).2]
    have k:=((c 0 24).fun_add (c 1 17)).fun_neg.fun_add (UUc.comp (f:=fun x:Sp=>nu A+s•x.1) (by fun_prop))
    --> z : ∀ (i : Ix ↑A), lv (↑A) i < t → ((fun i => … ∘ₗ FF (nu A) (rr (↑A) (nod (k✝ ↑i.fst) ↑i.snd.1))) i) f = 0
    --> k : Continuous fun i => -(24 / ‖nu A + s • ↑i - nu 0‖ + 17 / ‖nu A + s • ↑i - nu 1‖) + (UU ∘ fun x => nu A + s • ↑x) i
    simpa only [VV,Vn,Function.comp_def,show nu 0=nA from rfl,show nu 1=nB from rfl] using k
  --> l : ℕ;  hl : l < 4
  --> ⊢ yd (k l) 0 = 0 ∧ 0 ≤ yd (k l) 120000 ∧ ∀ c < 120000, Cell (rr (↑A) c) (rr (↑A) (c + 1)) (yd (k l) c) (zd (k l) (j l) c) (la l + wc (↑A) c (lev (↑A) l (j l)) / 0.4995) ∧ (zd (k l) (j l) c = yd (k l) (c + 1) ∨ (QQ l) ((FF (nu A) (rr (↑A) (c + 1))) f) = 0) ∧ ∀ (x : Space), rr (↑A) c < ‖x - nu A‖ → ‖x - nu A‖ < rr (↑A) (c + 1) → wc (↑A) c (lev (↑A) l (j l)) ≤ ‖x - nu A‖ ^ 2 * (VV x - t)
  obtain ⟨a,b,d⟩:=F6 A A.2 l hl (j l) (Nat.lt_succ_of_le (jl l))
  --> a : yd (row (↑A) l (j l)) 0 = 0;  b : 0 ≤ yd (row (↑A) l (j l)) 120000
  --> d : ∀ c < 120000, yd (row (↑A) l (j l)) c ^ 2 ≤ mm (↑A) l (j l) c * rr (↑A) c ^ 2 ∧ zd (row (↑A) l (j l)) (j l) c ^ 2 ≤ mm (↑A) l (j l) c * rr (↑A) (c + 1) ^ 2
  refine ⟨a,b,fun c hc=>⟨d c hc,?_,fun x p q=>(wcb F A hc _ x p q).trans (by gcongr;/-> c : ℕ;  hc : c < 120000;  x : Space;  p : rr (↑A) c < ‖x - nu A‖;  q : ‖x - nu A‖ < rr (↑A) (c + 1)  ⊢ t ≤ lev (↑A) l (j l) -/ exact Nat.find_spec (e l) hl)⟩⟩
  --> c : ℕ;  hc : c < 120000
  --> ⊢ zd (k l) (j l) c = yd (k l) (c + 1) ∨ (QQ l) ((FF (nu A) (rr (↑A) (c + 1))) f) = 0
  unfold zd;split_ifs with g
  --> g : (∑ t ∈ range (j l), if nod (k l) t = c + 1 then 1 else 0) = 0
  --> ⊢ yd (k l) (c + 1) = yd (k l) (c + 1) ∨ (QQ l) ((FF (nu A) (rr (↑A) (c + 1))) f) = 0
  · exact .inl rfl
  --> g : ¬(∑ t ∈ range (j l), if nod (k l) t = c + 1 then 1 else 0) = 0
  --> ⊢ -yd (k l) (c + 1) = yd (k l) (c + 1) ∨ (QQ l) ((FF (nu A) (rr (↑A) (c + 1))) f) = 0
  obtain ⟨m,hm,n⟩:=exists_ne_zero_of_sum_ne_zero g
  --> m : ℕ;  hm : m ∈ range (j l);  n : (if nod (k l) m = c + 1 then 1 else 0) ≠ 0
  simp at hm n
  --> hm : m < j l;  n : nod (k l) m = c + 1
  have mc:=hm.trans_le (jl l)
  --> mc : m < cnt (↑A) l
  refine .inr (Qz ((F5 A A.2 l hl).2 m mc).1 _ fun y=>?_)
  --> y : Fin (2 * l + 1)  ⊢ ⟪Jp (YY l y), (FF (nu A) (rr (↑A) (c + 1))) f⟫ = 0
  rw [←n]
  --> ⊢ ⟪Jp (YY l y), (FF (nu A) (rr (↑A) (nod (k l) m))) f⟫ = 0
  exact z ⟨⟨l,hl⟩,⟨m,mc⟩,y⟩ (not_le.1 fun w=>Nat.find_min (e l) hm fun _=>w)
def lvs:=Sum.elim (Sum.elim (lv 0) (lv 1)) fun k=>sc 0+kl k
lemma allG (F:Facts) (t):Good lvs t fun f:DD=>t*(∫ x,f.1 x^2)≤ qq VV f:=by
  have u1:=min_le_left t (sc 0)
  --> u1 : min t (sc 0) ≤ t
  have u2:=min_le_right t (sc 0)
  --> u2 : min t (sc 0) ≤ sc 0
  have u3:=min_choice t (sc 0)
  --> u3 : min t (sc 0) = t ∨ min t (sc 0) = sc 0
  generalize min t (sc 0)=u at *
  --> u : ℝ;  u1 : u ≤ t;  u2 : u ≤ sc 0;  u3 : u = t ∨ u = sc 0
  obtain ⟨P,p⟩:=ballG F 0 u2
  --> P : Ix ↑0 → ↥DD →ₗ[ℝ] ℝ
  --> p : ∀ (f : ↥DD), (∀ (i : Ix ↑0), lv (↑0) i < u → (P i) f = 0) → (fun f => 0 ≤ ∫ (x : Space) in Metric.closedBall (nu 0) (RA ↑0), ed VV u f x) f
  obtain ⟨Q,q⟩:=ballG F 1 u2
  --> Q : Ix ↑1 → ↥DD →ₗ[ℝ] ℝ
  --> q : ∀ (f : ↥DD), (∀ (i : Ix ↑1), lv (↑1) i < u → (Q i) f = 0) → (fun f => 0 ≤ ∫ (x : Space) in Metric.closedBall (nu 1) (RA ↑1), ed VV u f x) f
  obtain ⟨R,r⟩:=boxG (t-u)
  --> R : (Fin 3 → ℤ) → ↥DD →ₗ[ℝ] ℝ
  --> r : ∀ (f : ↥DD), (∀ (i : Fin 3 → ℤ), kl i < t - u → (R i) f = 0) → (fun f => (t - u) * ∫ (x : Space), ↑f x ^ 2 ≤ 5e-4 * ∑ i, ∫ (x : Space), dd i (↑f) x ^ 2) f
  refine ⟨Sum.elim (Sum.elim P Q) R,fun f z=>?_⟩
  --> f : ↥DD;  z : ∀ (i : (Ix 0 ⊕ Ix 1) ⊕ (Fin 3 → ℤ)), lvs i < t → (Sum.elim (Sum.elim P Q) R i) f = 0
  --> ⊢ (fun f => t * ∫ (x : Space), ↑f x ^ 2 ≤ qq VV ↑f) f
  have a:=p f fun i h=>z (.inl (.inl i)) (h.trans_le u1)
  --> a : (fun f => 0 ≤ ∫ (x : Space) in Metric.closedBall (nu 0) (RA ↑0), ed VV u f x) f
  have b:=q f fun i h=>z (.inl (.inr i)) (h.trans_le u1)
  --> b : (fun f => 0 ≤ ∫ (x : Space) in Metric.closedBall (nu 1) (RA ↑1), ed VV u f x) f
  have c:=r f fun i h=>z (.inr i) (show sc 0+kl i< t by have:0≤ kl i:=(by unfold kl;positivity);rcases u3 with e|e <;> linarith)
  --> c : (fun f => (t - u) * ∫ (x : Space), ↑f x ^ 2 ≤ 5e-4 * ∑ i, ∫ (x : Space), dd i (↑f) x ^ 2) f
  simp only [Fin.val_zero,Fin.val_one] at a b c ⊢
  --> a : 0 ≤ ∫ (x : Space) in Metric.closedBall (nu 0) (RA 0), ed VV u f x
  --> b : 0 ≤ ∫ (x : Space) in Metric.closedBall (nu 1) (RA 1), ed VV u f x
  --> c : (t - u) * ∫ (x : Space), ↑f x ^ 2 ≤ 5e-4 * ∑ i, ∫ (x : Space), dd i (↑f) x ^ 2
  --> ⊢ t * ∫ (x : Space), ↑f x ^ 2 ≤ qq VV ↑f
  have i:=edi VVl u f
  --> i : Integrable (ed VV u f) volume
  have d:0≤∫ x in (Metric.closedBall (nu 0) (RA 0)∪Metric.closedBall (nu 1) (RA 1))ᶜ,ed VV u f x:=setIntegral_nonneg (measurableSet_closedBall.union measurableSet_closedBall).compl fun x h=>by
    --> x : Space;  h : x ∈ (Metric.closedBall (nu 0) (RA 0) ∪ Metric.closedBall (nu 1) (RA 1))ᶜ
    --> ⊢ 0 ≤ ed VV u f x
    simp [dist_eq_norm] at h
    --> h : RA 0 < ‖x - nu 0‖ ∧ RA 1 < ‖x - nu 1‖
    have k:=F.2.2.1 0 (by omega) 120000 (by omega)
    --> k : pick 0 120000 < 300
    have v:=VVb 0 k x
    --> v : at' (↑0) (sd (pick 0 120000)) ‖x - nu 0‖ + at' (1 - ↑0) (sd (pick 0 120000)) ‖x - nu (1 - 0)‖ + sf (sd (pick 0 120000)) ≤ VV x
    simp only [Fin.val_zero,sub_zero,Nat.sub_zero] at v
    --> v : at' 0 (sd (pick 0 120000)) ‖x - nu 0‖ + at' 1 (sd (pick 0 120000)) ‖x - nu 1‖ + sf (sd (pick 0 120000)) ≤ VV x
    have:0≤ VV x-u:=by linarith [F.2.2.2.1.2,farb F (A:=0) (by omega) (F.2.1 _ k) h.1.le (RAp 0).1,farb F (A:=1) (by omega) (F.2.1 _ k) h.2.le (RAp 1).1]
    unfold ed gr;/-> ⊢ 0 ≤ 0.4995 * ∑ k, dd k (↑f) x ^ 2 + (VV x - u) * ↑f x ^ 2 -/ positivity
  have dj:AEDisjoint volume (Metric.closedBall (nu 0) (RA 0)) (Metric.closedBall (nu 1) (RA 1)):=measure_mono_null (fun x h=>by
    --> x : Space;  h : x ∈ Metric.closedBall (nu 0) (RA 0) ∩ Metric.closedBall (nu 1) (RA 1)
    --> ⊢ x ∈ Metric.sphere (nu 0) (RA 0)
    have d:=dist_triangle_left (nu 0) (nu 1) x
    --> d : dist (nu 0) (nu 1) ≤ dist x (nu 0) + dist x (nu 1)
    rw [dist_eq_norm (nu 0),nud,if_neg (by decide)] at d
    --> d : 4.228 ≤ dist x (nu 0) + dist x (nu 1)
    have h1:=Metric.mem_closedBall.1 h.1
    --> h1 : dist x (nu 0) ≤ RA 0
    have h2:=Metric.mem_closedBall.1 h.2
    --> h2 : dist x (nu 1) ≤ RA 1
    have h3:RA 0+RA 1=4.228:=by norm_num [RA]
    exact Metric.mem_sphere.2 (by linarith only [d,h1,h2,h3])) (Measure.addHaar_sphere volume (nu 0) (RA 0))
  rw [setIntegral_compl (measurableSet_closedBall.union measurableSet_closedBall) i,setIntegral_union₀ dj measurableSet_closedBall.nullMeasurableSet i.integrableOn i.integrableOn] at d
  --> d : 0 ≤ (∫ (x : Space), ed VV u f x) - ((∫ (x : Space) in Metric.closedBall (nu 0) (RA 0), ed VV u f x) + ∫ (x : Space) in Metric.closedBall (nu 1) (RA 1), ed VV u f x)
  have e:0≤∫ x,ed VV u f x:=by linarith
  have v:=(ts f).sq.v VVl
  --> v : Integrable (fun x => VV x * ↑f x ^ 2) volume
  have w:=(ts f).sq.i.const_mul u
  --> w : Integrable (fun x => u * ↑f x ^ 2) volume
  simp only [ed,sub_mul] at e
  --> e : 0 ≤ ∫ (x : Space), 0.4995 * gr (↑f) x + (VV x * ↑f x ^ 2 - u * ↑f x ^ 2)
  rw [integral_add ((gri f).const_mul _) (by exact v.sub w),integral_sub v w] at e
  --> e : 0 ≤ (∫ (a : Space), 0.4995 * gr (↑f) a) + ((∫ (a : Space), VV a * ↑f a ^ 2) - ∫ (a : Space), u * ↑f a ^ 2)
  have gg:∫ x,gr f x=∑ k,∫ x,dd k f x^2:=integral_finset_sum univ fun k _=>((ts f).k k).sq.i
  rw [integral_const_mul (0.4995:ℝ),integral_const_mul u,gg] at e
  --> e : 0 ≤ (0.4995 * ∑ k, ∫ (x : Space), dd k (↑f) x ^ 2) + ((∫ (a : Space), VV a * ↑f a ^ 2) - u * ∫ (a : Space), ↑f a ^ 2)
  unfold qq;/-> ⊢ t * ∫ (x : Space), ↑f x ^ 2 ≤ (∑ k, ∫ (x : Space), dd k (↑f) x ^ 2) / 2 + ∫ (x : Space), VV x * ↑f x ^ 2 -/ linarith
lemma specF (F:Facts):Spec JJ (fun f=>qq VV f) (fun e=>Real.log (1+Real.exp (10*(sc 1-e)))) BB:=by
  have a x:Real.log (1+Real.exp x)≤ Real.exp x:=(Real.log_le_sub_one_of_pos (by positivity)).trans (by simp)
  have p x:0< Real.log (1+Real.exp x):=Real.log_pos (by simp [Real.exp_pos])
  refine specV lvs _ (fun x y h=>by gcongr) (fun e h=>⟨max 0 (sc 1-Real.log e/10),le_max_left _ _,(a _).trans ((Real.le_log_iff_exp_le h).1 (by linarith [le_max_right 0 (sc 1-Real.log e/10)]))⟩) _ (fun s=>?_) (fun _=>p _) ?_ VVl (allG F)
  --> s : Finset ((Ix 0 ⊕ Ix 1) ⊕ (Fin 3 → ℤ))
  --> ⊢ ∑ i ∈ s, Real.log (1 + Real.exp (10 * (sc 1 - lvs i))) ≤ BB
  · rw [sum_sum_eq_sum_toLeft_add_sum_toRight]
    --> ⊢ ∑ x ∈ s.toLeft, Real.log (1 + Real.exp (10 * (sc 1 - lvs (Sum.inl x)))) + ∑ x ∈ s.toRight, Real.log (1 + Real.exp (10 * (sc 1 - lvs (Sum.inr x)))) ≤ BB
    refine add_le_add ((sum_le_univ_sum_of_nonneg fun _=>(p _).le).trans_eq ?_) (le_trans ?_ (mul_le_mul_of_nonneg_left (theta3 s.toRight) (Real.exp_pos _).le))
    --> ⊢ ∑ x, Real.log (1 + Real.exp (10 * (sc 1 - lvs (Sum.inl x)))) = BA 0 + BA 1
    · simp [lvs,lv,BA,sum_range,Fintype.sum_sigma,Fintype.sum_prod_type]
    --> ⊢ … ≤ Real.exp (10 * (sc 1 - sc 0)) * ∑ k ∈ s.toRight, Real.exp (-10 * kl k)
    rw [mul_sum];refine sum_le_sum fun k _=>(a _).trans_eq ?_
    --> k : Fin 3 → ℤ;  x✝ : k ∈ s.toRight
    --> ⊢ Real.exp (10 * (sc 1 - lvs (Sum.inr k))) = Real.exp (10 * (sc 1 - sc 0)) * Real.exp (-10 * kl k)
    simp [lvs,←Real.exp_add];/-> ⊢ 10 * (sc 1 - (sc 0 + kl k)) = 10 * (sc 1 - sc 0) + -(10 * kl k) -/ ring
  --> ⊢ ∀ (i : (Ix 0 ⊕ Ix 1) ⊕ (Fin 3 → ℤ)), 1 ≤ lvs i
  have h A (h:A<2) (i:Ix A):1≤ lv A i:=((F.2.2.2.2.1 A h _ i.1.2).2 _ i.2.1.2).2
  rintro ((i|i)|k)
  --> i : Ix 0  ⊢ 1 ≤ lvs (Sum.inl (Sum.inl i))
  exacts [h 0 (by omega) i,h 1 (by omega) i,le_add_of_le_of_nonneg F.2.2.2.1.1 (by unfold kl;/-> k : Fin 3 → ℤ  ⊢ 0 ≤ 5e-4 * ∑ i, wn (Lb i) (k i) ^ 2 -/ positivity)]
lemma onsF (F:Facts) (x:Cf 41) (h:x.Injective):∑ i,UU (x i)≤ ee x+(DH/2+16400):=by
  choose j a b using fun i=>exists_mem_eq_sup' (s:=range 300) (by simp) fun j=>Us (sd j) (x i)
  --> j : Fin 41 → ℕ;  a : ∀ (i : Fin 41), j i ∈ range 300
  --> b : ∀ (i : Fin 41), ((range 300).sup' ⋯ fun j => Us (sd j) (x i)) = Us (sd (j i)) (x i)
  have o:=ons (I:=Fin 2×Fin 17) (fun p=>qd p.1 p.2) (fun p=>td p.2) (fun p=>nu p.1) (fun p=>(F.1 _ p.2.2).1) x h (fun i=>sd (j i)) fun i=>F.2.1 _ (mem_range.1 (a i))
  --> o : ∑ i, (∑ j_1, qd ↑j_1.1 ↑j_1.2 * ka (sd (j i) + td ↑j_1.2) (‖x i - nu j_1.1‖ ^ 2) - ka (sd (j i) + sd (j i)) 0 / 2) ≤ ee x + (∑ i, ∑ j, qd ↑i.1 ↑i.2 * qd ↑j.1 ↑j.2 * ka (td ↑i.2 + td ↑j.2) (‖nu j.1 - nu i.1‖ ^ 2)) / 2
  simp only [Fintype.sum_prod_type,nud,ite_pow,zero_pow two_ne_zero,sum_sub_distrib] at o
  --> o : ∑ x_1, ∑ x_2, ∑ x_3, qd ↑x_2 ↑x_3 * ka (sd (j x_1) + td ↑x_3) (‖x x_1 - nu x_2‖ ^ 2) - ∑ x, ka (sd (j x) + sd (j x)) 0 / 2 ≤ ee x + (∑ x, ∑ x_1, ∑ x_2, ∑ x_3, qd ↑x ↑x_1 * qd ↑x_2 ↑x_3 * ka (td ↑x_1 + td ↑x_3) (if x = x_2 then 0 else 4.228 ^ 2)) / 2
  simp only [UU,b]
  --> ⊢ ∑ i, Us (sd (j i)) (x i) ≤ ee x + (DH / 2 + 16400)
  simp only [Us,cl,sf,DH,kkE,sum_range,Fin.val_inj,sum_add_distrib,sum_sub_distrib,sum_const,card_fin,nsmul_eq_mul,Nat.cast_ofNat]
  --> ⊢ ∑ x_1, ∑ A, ∑ j_1, qd ↑A ↑j_1 * ka (sd (j x_1) + td ↑j_1) (‖x x_1 - nu A‖ ^ 2) + (41 * 400 - ∑ x, ka (sd (j x) + sd (j x)) 0 / 2) ≤ ee x + ((∑ x, ∑ x_1, ∑ x_2, ∑ x_3, qd ↑x ↑x_1 * qd ↑x_2 ↑x_3 * ka (td ↑x_1 + td ↑x_3) (if x = x_2 then 0 else 4.228 ^ 2)) / 2 + 16400)
  linarith
lemma enL (F:Facts) {u f} (h:(Sy u).IsState f):∑ i,qi VV f i≤(Sy u).energy f+DH/2+16400-408/4.228:=by
  have T:Ts f:=⟨h.1,h.2.1⟩
  have a i:=T.sq.v (loc1 i UUc.locallyIntegrable)
  --> a : ∀ (i : Fin (40 + 1)), Integrable (fun x => UU (x i) * f x ^ 2) volume
  have b:=T.sq.v eel
  --> b : Integrable (fun x => ee x * f x ^ 2) volume
  have c:=T.sq.i.const_mul (DH/2+16400)
  --> c : Integrable (fun x => (DH / 2 + 16400) * f x ^ 2) volume
  have m:=integral_mono_ae (integrable_finset_sum univ fun i _=>a i) (b.fun_add c) (aeI.mono fun x h=>by
    --> x : Cf 41;  h : Function.Injective x
    --> ⊢ (fun a => ∑ i, UU (a i) * f a ^ 2) x ≤ (fun i => ee i * f i ^ 2 + (DH / 2 + 16400) * f i ^ 2) x
    simp only [←sum_mul,←add_mul];/-> ⊢ (∑ i, UU (x i)) * f x ^ 2 ≤ (ee x + (DH / 2 + 16400)) * f x ^ 2 -/ exact mul_le_mul_of_nonneg_right (onsF F x h) (sq_nonneg _))
  --> m : ∫ (x : Fin 41 → Space), ∑ i, UU (x i) * f x ^ 2 ≤ ∫ (x : Fin 41 → Space), ee x * f x ^ 2 + (DH / 2 + 16400) * f x ^ 2
  rw [integral_add b c,integral_const_mul,h.2.2.2,integral_finset_sum _ fun i _=>a i] at m
  --> m : ∑ i, ∫ (a : Fin 41 → Space), UU (a i) * f a ^ 2 ≤ (∫ (a : Fin 41 → Space), ee a * f a ^ 2) + (DH / 2 + 16400) * 1
  simp only [enE h,qi,VV,add_mul,fun i=>integral_add (T.sq.v (loc1 i Vnl)) (a i),sum_add_distrib];/-> ⊢ ∑ x, (∑ k, ∫ (x_1 : Cf 41), di x k f x_1 ^ 2) / 2 + ((∑ x, ∫ (a : Fin 41 → Space), Vn (a x) * f a ^ 2) + ∑ x, ∫ (a : Fin 41 → Space), UU (a x) * f a ^ 2) ≤ ((∑ x, (∑ k, ∫ (x_1 : Cf 41), di x k f x_1 ^ 2) / 2 + ∑ x, ∫ (x_1 : Cf 41), Vn (x_1 x) * f x_1 ^ 2) + ∫ (x : Cf 41), ee x * f x ^ 2) + 408 / 4.228 + DH / 2 + 16400 - 408 / 4.228 -/ linarith
def ZS (u):={Z | ∃ (n : ℕ) (ψ : Fin n → Cf 41 → ℝ), (∀ a, (Sy u).IsState (ψ a)) ∧ (∀ a b, a ≠ b → ∫ x, ψ a x * ψ b x = 0) ∧ Z = ∑ a, Real.exp (-(Sy u).energy (ψ a) / 0.1)}
lemma ZB (F:Facts) (u):∀ z∈ZS u,z≤ Real.exp (BB+0.001)^2*Real.exp (-10*LO):=by
  rintro _ ⟨n,f,s,o,rfl⟩
  --> n : ℕ;  f : Fin n → Cf 41 → ℝ;  s : ∀ (a : Fin n), (Sy u).IsState (f a)
  --> o : ∀ (a b : Fin n), a ≠ b → ∫ (x : Cf 41), f a x * f b x = 0
  --> ⊢ ∑ a, Real.exp (-(Sy u).energy (f a) / 0.1) ≤ Real.exp (BB + 1e-3) ^ 2 * Real.exp (-10 * LO)
  refine le_trans ?_ (mul_le_mul_of_nonneg_right (many VVl _ _ (specF F) f (fun a=>⟨(s a).1,(s a).2.1⟩) (fun a=>(s a).2.2.1.1) (fun a=>(s a).2.2.1.2) (fun a=>(s a).2.2.2) o) (Real.exp_pos _).le)
  --> ⊢ … ≤ (∑ a, Real.exp (10 * ((↑40 + 1) * sc 1 - ∑ i, qi VV (f a) i))) * Real.exp (-10 * LO)
  rw [sum_mul];refine sum_le_sum fun a _=>?_
  --> a : Fin n;  x✝ : a ∈ univ  ⊢ … ≤ … * Real.exp (-10 * LO)
  rw [←Real.exp_add,Real.exp_le_exp,LO];push_cast
  --> ⊢ -(Sy u).energy (f a) / 0.1 ≤ 10 * ((40 + 1) * sc 1 - ∑ x, qi VV (f a) x) + -10 * (41 * sc 1 - 16400 - DH / 2 + 408 / 4.228)
  linear_combination 10*enL F (s a)

end
noncomputable section
open Finset
open scoped RealInnerProductSpace
section
variable {X Y I:Type} [MeasureSpace X] [MeasureSpace Y] {f g:X→ℝ} {a b:ℝ}
structure HI (f:X→ℝ) (a:ℝ):Prop where
  i:Integrable f
  e:∫ x,f x=a
lemma hI (h:Integrable f):HI f (∫ x,f x):=⟨h,rfl⟩
lemma HI.c (h:HI f a) (e:∀ x,g x=f x) (k:b=a):HI g b:=by rwa [funext e,k]
lemma HI.add (h:HI f a) (k:HI g b):HI (fun x=>f x+g x) (a+b):=⟨h.i.add k.i,by rw [integral_add h.i k.i,h.e,k.e]⟩
lemma HI.sub (h:HI f a) (k:HI g b):HI (fun x=>f x-g x) (a-b):=⟨h.i.sub k.i,by rw [integral_sub h.i k.i,h.e,k.e]⟩
lemma HI.m (h:HI f a) (c:ℝ):HI (fun x=>c*f x) (c*a):=⟨h.i.const_mul c,by rw [integral_const_mul,h.e]⟩
lemma HI.s {f:I→X→ℝ} {a:I→ℝ} (s:Finset I) (h:∀ i∈s,HI (f i) (a i)):HI (fun x=>∑ i∈s,f i x) (∑ i∈s,a i) := …  -- left out, as it's much like another proof
lemma HI.u [Fintype I] {f:I→X→ℝ} {a:I→ℝ} (h:∀ i,HI (f i) (a i)):HI (fun x=>∑ i,f i x) (∑ i,a i):=.s _ fun i _=>h i
lemma HI.le (h:HI f a) (k:HI g b) (l:∀ x,f x≤ g x):a≤ b:=h.e ▸ k.e ▸ integral_mono h.i k.i l
end
lemma sep {n} (i:Fin (n+1)) {f:Space→ℝ} {g:Fin n→Space→ℝ} (a:Integrable f) (b:∀ j,Integrable (g j)):HI (fun x:Cf (n+1)=>f (x i)*∏ j,g j (x (i.succAbove j))) ((∫ x,f x)*∏ j,∫ x,g j x):=by
  have m:=volume_preserving_piFinSuccAbove (fun _=>Space) i
  --> m : MeasurePreserving (⇑(MeasurableEquiv.piFinSuccAbove (fun x => Space) i)) volume volume
  refine ⟨m.integrable_comp_of_integrable (a.mul_prod (Integrable.fintype_prod b)),?_⟩
  --> ⊢ ∫ (x : Cf (n + 1)), f (x i) * ∏ j, g j (x (i.succAbove j)) = (∫ (x : Space), f x) * ∏ j, ∫ (x : Space), g j x
  rw [←integral_fintype_prod_volume_eq_prod,←integral_prod_mul]
  --> ⊢ … = ∫ (z : Space × (Fin n → Space)), f z.1 * ∏ i, g i (z.2 i) ∂volume.prod volume
  exact m.integral_comp' fun p=>f p.1*∏ j,g j (p.2 j)
lemma peq {n} {s t:Equiv.Perm (Fin n)} (i) (h:∀ k,k≠i→s k=t k):s=t:=Equiv.ext fun k=>by
  obtain ⟨m,e⟩:=t.surjective (s i)
  have:=s.injective.eq_iff (a:=m) (b:=i)
  grind
lemma prT {n} (b:Fin n→DD):Ts (pr fun i=>b i):=
  ⟨contDiff_prod fun i _=>(ts (b i)).1.comp (contDiff_apply ℝ Space i),.intro (isCompact_univ_pi fun i=>(ts (b i)).2) fun x h=>by
    --> ⊢ pr (fun i => ↑(b i)) x = 0
    by_contra g;/-> g : ¬pr (fun i => ↑(b i)) x = 0  ⊢ False -/ exact h fun i _=>subset_tsupport _ (prod_ne_zero_iff.1 g i (mem_univ _))⟩
lemma one {n u} (b:Fin (n+1)→DD) (o:ON u fun i=>b i) (i:Fin (n+1)) {V:Space→ℝ} (v:LocallyIntegrable V) (d:Fin (n+1)→Space→ℝ) (T:∀ i,Ts (d i)):
    ∫ x:Cf (n+1),V (x i)*(∑ s:SG (n+1) u,sg s.1*(d (s.1 i) (x i)*∏ j,(b (s.1 (i.succAbove j))).1 (x (i.succAbove j))))^2=∑ s:SG (n+1) u,∫ x,V x*d (s.1 i) x^2:=by
  refine ((HI.u fun s:SG (n+1) u=>HI.u fun t:SG (n+1) u=>(sep i (((T (s.1 i)).mul (T (t.1 i))).v v) fun j=>((ts (b (s.1 (i.succAbove j)))).mul (ts (b (t.1 (i.succAbove j))))).i).m (sg s.1*sg t.1)).c (fun x=>?_) (sum_congr rfl fun s _=>?_)).e
  --> x : Cf (n + 1)
  --> ⊢ … = ∑ i_1, ∑ i_2, sg ↑i_1 * sg ↑i_2 * (V (x i) * (d (↑i_1 i) (x i) * d (↑i_2 i) (x i)) * ∏ j, ↑(b (↑i_1 (i.succAbove j))) (x (i.succAbove j)) * ↑(b (↑i_2 (i.succAbove j))) (x (i.succAbove j)))
  · rw [sq,sum_mul_sum];simp only [mul_sum,prod_mul_distrib];congr! 2;ring
  --> s : ↥(SG (n + 1) u);  x✝ : s ∈ univ
  --> ⊢ ∫ (x : Space), V x * d (↑s i) x ^ 2 = ∑ i_1, sg ↑s * sg ↑i_1 * ((∫ (x : Space), V x * (d (↑s i) x * d (↑i_1 i) x)) * ∏ j, ∫ (x : Space), ↑(b (↑s (i.succAbove j))) x * ↑(b (↑i_1 (i.succAbove j))) x)
  simp only [o.g]
  --> ⊢ ∫ (x : Space), V x * d (↑s i) x ^ 2 = ∑ x, sg ↑s * sg ↑x * ((∫ (x_1 : Space), V x_1 * (d (↑s i) x_1 * d (↑x i) x_1)) * ∏ x_1, if ↑s (i.succAbove x_1) = ↑x (i.succAbove x_1) then 1 else 0)
  rw [Fintype.sum_eq_single s]
  --> ⊢ ∫ (x : Space), V x * d (↑s i) x ^ 2 = sg ↑s * sg ↑s * ((∫ (x : Space), V x * (d (↑s i) x * d (↑s i) x)) * ∏ x, if ↑s (i.succAbove x) = ↑s (i.succAbove x) then 1 else 0)
  · simp [sg2,sq]
  --> ⊢ ∀ (x : ↥(SG (n + 1) u)), x ≠ s → … = 0
  intro t h
  --> t : ↥(SG (n + 1) u);  h : t ≠ s
  --> ⊢ sg ↑s * sg ↑t * ((∫ (x : Space), V x * (d (↑s i) x * d (↑t i) x)) * ∏ x, if ↑s (i.succAbove x) = ↑t (i.succAbove x) then 1 else 0) = 0
  rw [prod_boole,if_neg];/-> ⊢ sg ↑s * sg ↑t * ((∫ (x : Space), V x * (d (↑s i) x * d (↑t i) x)) * 0) = 0 -/ simp
  --> ⊢ ¬∀ i_1 ∈ univ, ↑s (i.succAbove i_1) = ↑t (i.succAbove i_1)
  refine fun g=>h (Subtype.ext (peq i fun k e=>?_))
  --> g : ∀ i_1 ∈ univ, ↑s (i.succAbove i_1) = ↑t (i.succAbove i_1);  k : Fin (n + 1);  e : k ≠ i
  --> ⊢ ↑t k = ↑s k
  obtain ⟨j,rfl⟩:=Fin.exists_succAbove_eq e
  --> j : Fin n;  e : i.succAbove j ≠ i  ⊢ ↑t (i.succAbove j) = ↑s (i.succAbove j)
  exact (g j (mem_univ _)).symm
def cw (p:Space×Space):=1/‖p.1-p.2‖
lemma cwi {f g:Space→ℝ} (a:Ts f) (b:Ts g):Integrable fun p=>cw p*(f p.1*g p.2):=by
  have h:=(loc2 (n:=1) 0 1 (by decide)).integrable_smul_right_of_hasCompactSupport (g:=fun x=>f (x 0)*g (x 1)) (by have:=a.1.continuous;have:=b.1.continuous;fun_prop) (.intro (isCompact_univ_pi fun _=>IsCompact.union a.2 b.2) fun x h=>by
    --> x : Cf (1 + 1);  h : x ∉ Set.univ.pi fun x => tsupport f ∪ tsupport g  ⊢ f (x 0) * g (x 1) = 0
    by_contra g;/-> b : Ts g✝;  h : x ∉ Set.univ.pi fun x => tsupport f ∪ tsupport g✝;  g : ¬f (x 0) * g✝ (x 1) = 0  ⊢ False -/ exact h (Fin.forall_fin_two.2 ⟨fun _=>.inl (subset_tsupport _ (left_ne_zero_of_mul g)),fun _=>.inr (subset_tsupport _ (right_ne_zero_of_mul g))⟩))
  --> h : Integrable (fun x => (1 / ‖x 0 - x 1‖) • (f (x 0) * g (x 1))) volume
  exact (volume_preserving_finTwoArrow Space).symm.integrable_comp_of_integrable h
def XX {n} (b:Fin n→DD) (i j k l):=∫ p,cw p*(((b i).1 p.1*(b j).1 p.1)*((b k).1 p.2*(b l).1 p.2))
def X2 {n} (u) (b:Fin n→DD) (i j:Fin n):=XX b i i j j-(if (i.1< u ↔ j.1< u) then 1 else 0)*XX b i j j i
lemma two {n u} (b:Fin (n+2)→DD) (o:ON u fun i=>b i) (i j:Fin (n+2)) (h:j≠i):
    HI (fun x:Cf (n+2)=>1/‖x i-x j‖*sl u (fun i=>b i) x^2) (∑ s:SG (n+2) u,X2 u b (s.1 i) (s.1 j)):=by
  have A (s t:SG (n+2) u):HI (fun x:Cf (n+2)=>1/‖x i-x j‖*(pr (fun k=>b (s.1 k)) x*pr (fun k=>b (t.1 k)) x)) (XX b (s.1 i) (t.1 i) (s.1 j) (t.1 j)*(if t=s ∨ t.1=s.1*Equiv.swap i j then 1 else 0)):=by
    have I:=((prT fun k=>b (s.1 k)).mul (prT fun k=>b (t.1 k))).v (loc2 i j h)
    --> I : Integrable (fun x => 1 / ‖x i - x j‖ * (pr (fun i => ↑(b (↑s i))) x * pr (fun i => ↑(b (↑t i))) x)) volume
    refine ⟨I,?_⟩
    --> ⊢ ∫ (x : Cf (n + 2)), … = XX b (↑s i) (↑t i) (↑s j) (↑t j) * …
    obtain ⟨k,e⟩:=Fin.exists_succAbove_eq h
    --> k : Fin (n + 1);  e : i.succAbove k = j
    have T k:=(ts (b (s.1 k))).mul (ts (b (t.1 k)))
    --> T : ∀ (k : Fin (n + 2)), Ts fun x => ↑(b (↑s k)) x * ↑(b (↑t k)) x
    have w:=cwi (T i) (T j)
    --> w : Integrable (fun p => cw p * (↑(b (↑s i)) p.1 * ↑(b (↑t i)) p.1 * (↑(b (↑s j)) p.2 * ↑(b (↑t j)) p.2))) volume
    rw [inE i I]
    --> ⊢ ∫ (y : Cf (n + 1)) (z : Space), 1 / ‖i.insertNth z y i - i.insertNth z y j‖ * (pr (fun i => ↑(b (↑s i))) (i.insertNth z y) * pr (fun i => ↑(b (↑t i))) (i.insertNth z y)) = …
    refine ((sep k w.integral_prod_right fun m=>(T (i.succAbove (k.succAbove m))).i).c (fun y=>?_) ?_).e
    --> y : Cf (n + 1)
    --> ⊢ ∫ (z : Space), … = (∫ (x : Space), cw (x, y k) * (↑(b (↑s i)) (x, y k).1 * ↑(b (↑t i)) (x, y k).1 * (↑(b (↑s j)) (x, y k).2 * ↑(b (↑t j)) (x, y k).2))) * ∏ j, ↑(b (↑s (i.succAbove (k.succAbove j)))) (y (k.succAbove j)) * ↑(b (↑t (i.succAbove (k.succAbove j)))) (y (k.succAbove j))
    · rw [←integral_mul_const];congr 1;ext z
      --> z : Space
      --> ⊢ … = cw (z, y k) * (↑(b (↑s i)) (z, y k).1 * ↑(b (↑t i)) (z, y k).1 * (↑(b (↑s j)) (z, y k).2 * ↑(b (↑t j)) (z, y k).2)) * …
      simp only [pr,←e,Fin.prod_univ_succAbove _ i,Fin.prod_univ_succAbove _ k,Fin.insertNth_apply_same,Fin.insertNth_apply_succAbove,cw,prod_mul_distrib];ring
    --> ⊢ (XX b (↑s i) (↑t i) (↑s j) (↑t j) * …) = (∫ (x : Space) (x_1 : Space), cw (x_1, x) * (↑(b (↑s i)) (x_1, x).1 * ↑(b (↑t i)) (x_1, x).1 * (↑(b (↑s j)) (x_1, x).2 * ↑(b (↑t j)) (x_1, x).2))) * ∏ j, ∫ (x : Space), ↑(b (↑s (i.succAbove (k.succAbove j)))) x * ↑(b (↑t (i.succAbove (k.succAbove j)))) x
    refine congrArg₂ _ (integral_prod_symm _ w) ?_
    --> ⊢ (if t = s ∨ ↑t = ↑s * Equiv.swap i j then 1 else 0) = …
    simp only [o.g,prod_boole,mem_univ,true_imp_iff]
    --> ⊢ … = if ∀ (i_1 : Fin n), ↑s (i.succAbove (k.succAbove i_1)) = ↑t (i.succAbove (k.succAbove i_1)) then 1 else 0
    refine if_congr ⟨?_,fun g=>?_⟩ rfl rfl
    --> ⊢ t = s ∨ ↑t = ↑s * Equiv.swap i j → …
    · rintro (g|g) m <;> simp [g,←e,Equiv.swap_apply_def]
    --> g : ∀ (i_1 : Fin n), ↑s (i.succAbove (k.succAbove i_1)) = ↑t (i.succAbove (k.succAbove i_1))
    --> ⊢ t = s ∨ ↑t = ↑s * Equiv.swap i j
    have G m (a:m≠i) (b:m≠j):s.1 m=t.1 m:=by
      obtain ⟨p,rfl⟩:=Fin.exists_succAbove_eq a
      --> p : Fin (n + 1);  a : i.succAbove p ≠ i;  b : i.succAbove p ≠ j
      --> ⊢ ↑s (i.succAbove p) = ↑t (i.succAbove p)
      obtain ⟨q,rfl⟩:=Fin.exists_succAbove_eq (show p≠k by rintro rfl;/-> e : i.succAbove p = j;  g : ∀ (i_1 : Fin n), ↑s (i.succAbove (p.succAbove i_1)) = ↑t (i.succAbove (p.succAbove i_1))  ⊢ False -/ exact b e)
      --> q : Fin n;  a : i.succAbove (k.succAbove q) ≠ i;  b : i.succAbove (k.succAbove q) ≠ j
      --> ⊢ ↑s (i.succAbove (k.succAbove q)) = ↑t (i.succAbove (k.succAbove q))
      exact g q
    obtain ⟨m,hm⟩:=s.1.surjective (t.1 j)
    --> m : Fin (n + 2);  hm : ↑s m = ↑t j
    have:=t.1.injective.eq_iff (a:=m) (b:=j)
    --> this : ↑t m = ↑t j ↔ m = j
    clear *-G hm this h
    by_cases c:m=j
    --> c : m = j
    · exact .inl (Subtype.ext (peq i (by grind)))
    --> c : ¬m = j
    · exact .inr (peq i (by simp only [Equiv.Perm.mul_apply];/-> ⊢ ∀ (k : Fin (n + 2)), k ≠ i → ↑t k = ↑s ((Equiv.swap i j) k) -/ grind))
  refine (HI.u fun s=>HI.u fun t=>(A s t).m (sg s.1*sg t.1)).c (fun x=>?_) (sum_congr rfl fun s _=>?_)
  --> x : Cf (n + 2)
  --> ⊢ … = ∑ i_1, ∑ i_2, sg ↑i_1 * sg ↑i_2 * (1 / ‖x i - x j‖ * (pr (fun k => ↑(b (↑i_1 k))) x * pr (fun k => ↑(b (↑i_2 k))) x))
  · rw [sq,sl,sum_mul_sum];simp only [mul_sum];congr! 2;/-> x✝¹ : ↥(SG (n + 2) u);  a✝¹ : x✝¹ ∈ univ;  x✝ : ↥(SG (n + 2) u);  a✝ : x✝ ∈ univ  ⊢ 1 / ‖x i - x j‖ * (sg ↑x✝¹ * pr (fun i => ↑(b (↑x✝¹ i))) x * (sg ↑x✝ * pr (fun i => ↑(b (↑x✝ i))) x)) = sg ↑x✝¹ * sg ↑x✝ * (1 / ‖x i - x j‖ * (pr (fun k => ↑(b (↑x✝¹ k))) x * pr (fun k => ↑(b (↑x✝ k))) x)) -/ ring
  --> s : ↥(SG (n + 2) u);  x✝ : s ∈ univ
  --> ⊢ X2 u b (↑s i) (↑s j) = ∑ i_1, sg ↑s * sg ↑i_1 * (XX b (↑s i) (↑i_1 i) (↑s j) (↑i_1 j) * if i_1 = s ∨ ↑i_1 = ↑s * Equiv.swap i j then 1 else 0)
  by_cases c:i.1< u ↔ j.1< u
  --> c : ↑i < u ↔ ↑j < u
  · rw [Fintype.sum_eq_add s (s*⟨_,swm c⟩) (by simp [h.symm])]
    --> ⊢ X2 u b (↑s i) (↑s j) = sg ↑s * sg ↑s * (XX b (↑s i) (↑s i) (↑s j) (↑s j) * if s = s ∨ ↑s = ↑s * Equiv.swap i j then 1 else 0) + sg ↑s * sg ↑(s * ⟨Equiv.swap i j, ⋯⟩) * (XX b (↑s i) (↑(s * ⟨Equiv.swap i j, ⋯⟩) i) (↑s j) (↑(s * ⟨Equiv.swap i j, ⋯⟩) j) * if s * ⟨Equiv.swap i j, ⋯⟩ = s ∨ ↑(s * ⟨Equiv.swap i j, ⋯⟩) = ↑s * Equiv.swap i j then 1 else 0)
    · simp [X2,s.2 i,s.2 j,c,sgw _ h.symm,sg2,sub_eq_add_neg]
    --> ⊢ ∀ (x : ↥(SG (n + 2) u)), x ≠ s ∧ x ≠ s * ⟨Equiv.swap i j, ⋯⟩ → sg ↑s * sg ↑x * (XX b (↑s i) (↑x i) (↑s j) (↑x j) * if x = s ∨ ↑x = ↑s * Equiv.swap i j then 1 else 0) = 0
    intro t g
    --> t : ↥(SG (n + 2) u);  g : t ≠ s ∧ t ≠ s * ⟨Equiv.swap i j, ⋯⟩
    --> ⊢ sg ↑s * sg ↑t * (XX b (↑s i) (↑t i) (↑s j) (↑t j) * if t = s ∨ ↑t = ↑s * Equiv.swap i j then 1 else 0) = 0
    rw [if_neg (not_or.2 ⟨g.1,fun (e:t.1=s.1*Equiv.swap i j)=>g.2 (Subtype.ext e)⟩)];/-> ⊢ sg ↑s * sg ↑t * (XX b (↑s i) (↑t i) (↑s j) (↑t j) * 0) = 0 -/ simp
  --> c : ¬(↑i < u ↔ ↑j < u)
  rw [Fintype.sum_eq_single s]
  --> ⊢ X2 u b (↑s i) (↑s j) = sg ↑s * sg ↑s * (XX b (↑s i) (↑s i) (↑s j) (↑s j) * if s = s ∨ ↑s = ↑s * Equiv.swap i j then 1 else 0)
  · simp [X2,s.2 i,s.2 j,c,sg2]
  --> ⊢ ∀ (x : ↥(SG (n + 2) u)), x ≠ s → sg ↑s * sg ↑x * (XX b (↑s i) (↑x i) (↑s j) (↑x j) * if x = s ∨ ↑x = ↑s * Equiv.swap i j then 1 else 0) = 0
  intro t g
  --> t : ↥(SG (n + 2) u);  g : t ≠ s
  --> ⊢ sg ↑s * sg ↑t * (XX b (↑s i) (↑t i) (↑s j) (↑t j) * if t = s ∨ ↑t = ↑s * Equiv.swap i j then 1 else 0) = 0
  rw [if_neg (not_or.2 ⟨g,fun e=>c (by simpa [e,s.2 i] using t.2 j)⟩)];simp
def Gm {n} (b:Fin n→Space→ℝ) (x y):=∑ i,b i x*b i y
def Pd {n} (b:Fin n→Space→ℝ) (x y):=Gm b x x*Gm b y y-Gm b x y^2
def P2 {n m} (a:Fin n→Space→ℝ) (b:Fin m→Space→ℝ) (x y):=Pd a x y+Pd b x y+Gm a x x*Gm b y y+Gm b x x*Gm a y y
lemma slater0 {n u} (b:Fin (n+2)→DD) (o:ON u fun i=>b i):∃ f:Cf (n+2)→ℝ,Ts f ∧ (Pauli u f ∧ ∀ x,f x≠0→∀ i,x i∈region) ∧ ∫ x,f x^2=1 ∧ ∑ i,qi Vn f i=∑ i,qq Vn (b i) ∧ ∫ x:Cf (n+2),(∑ i,∑ j∈Iio i,1/‖x i-x j‖)*f x^2=(∑ i,∑ j,X2 u b i j)/2:=by
  have gp:=gcp (n+2) u
  --> gp : 0 < gc (n + 2) u
  obtain ⟨c,hc⟩:∃ c:ℝ,c^2*gc (n+2) u=1:=⟨(√(gc (n+2) u))⁻¹,by simp [gp.le,gp.ne']⟩
  let g:=sl u fun i=>b i
  have T:Ts fun x=>c*g x:=⟨contDiff_const.mul (ContDiff.sum fun s _=>contDiff_const.mul (prT _).1),.intro (isCompact_iUnion fun s:SG (n+2) u=>(prT fun i=>b (s.1 i)).2) fun x h=>mul_eq_zero_of_right _ (sum_eq_zero fun s _=>mul_eq_zero_of_right _ (image_eq_zero_of_notMem_tsupport fun k=>h (Set.mem_iUnion.2 ⟨s,k⟩)))⟩
  have S (z:ℝ):c^2*∑ s:SG (n+2) u,z=z:=by rw [sum_const,nsmul_eq_mul,←mul_assoc];/-> ⊢ c ^ 2 * ↑(#univ) * z = z -/ exact (congrArg (·*z) hc).trans (one_mul z)
  refine ⟨_,T,⟨fun i j h k x=>by simp [g,slP u _ i j h k x],fun x h i=>?_⟩,?_,?_,?_⟩
  --> x : Cf (n + 2);  h : c * g x ≠ 0;  i : Fin (n + 2)  ⊢ x i ∈ region
  · by_contra k;/-> k : x i ∉ region  ⊢ False -/ exact h (mul_eq_zero_of_right _ (sum_eq_zero fun s _=>mul_eq_zero_of_right _ (prod_eq_zero (mem_univ i) ((b _).2.2 _ k))))
  --> ⊢ ∫ (x : Cf (n + 2)), (c * g x) ^ 2 = 1
  · simp only [mul_pow,integral_const_mul];rw [←hc,←slN (fun i=>(ts (b i)).l) o];/-> ⊢ c ^ 2 * ∫ (a : Cf (n + 2)), g a ^ 2 = c ^ 2 * ∫ (x : Cf (n + 2)), sl u (fun i => ↑(b i)) x * sl u (fun i => ↑(b i)) x -/ simp only [sq,g]
  --> ⊢ ∑ i, qi Vn (fun x => c * g x) i = ∑ i, qq Vn ↑(b i)
  · have A i:qi Vn (fun x=>c*g x) i=c^2*∑ s:SG (n+2) u,qq Vn (b (s.1 i)):=by
      have d k x:di i k (fun x=>c*g x) x=c*∑ s:SG (n+2) u,sg s.1*(dd k (b (s.1 i)) (x i)*∏ j,(b (s.1 (i.succAbove j))).1 (x (i.succAbove j))):=by
        conv_lhs=>rw [←Fin.insertNth_self_removeNth i x,diS T.1]
        --> ⊢ dd k (fun z => c * g (i.insertNth z (i.removeNth x))) (x i) = …
        simp only [g,sl,pr,Fin.prod_univ_succAbove _ i,Fin.insertNth_apply_same,Fin.insertNth_apply_succAbove,Fin.removeNth,dd]
        --> ⊢ (fderiv ℝ (fun z => c * ∑ x_1, sg ↑x_1 * (↑(b (↑x_1 i)) z * ∏ x_2, ↑(b (↑x_1 (i.succAbove x_2))) (x (i.succAbove x_2)))) (x i)) (EuclideanSpace.single k 1) = c * ∑ s, sg ↑s * ((fderiv ℝ (↑(b (↑s i))) (x i)) (EuclideanSpace.single k 1) * …)
        rw [((HasFDerivAt.fun_sum fun (s:SG (n+2) u) _=>((smD (ts (b (s.1 i))).1 (x i)).mul_const _).const_mul _).const_mul c).fderiv]
        --> ⊢ (c • ∑ i_1, sg ↑i_1 • (∏ x_1, ↑(b (↑i_1 (i.succAbove x_1))) (x (i.succAbove x_1))) • fderiv ℝ (↑(b (↑i_1 i))) (x i)) (EuclideanSpace.single k 1) = …
        simp [mul_comm]
      have p k:=one b o i (locallyIntegrable_const 1) _ fun j=>(ts (b j)).k k
      --> p : ∀ (k : Fin 3), ∫ (x : Cf (n + 1 + 1)), 1 * (∑ s, sg ↑s * (dd k (↑(b (↑s i))) (x i) * ∏ j, ↑(b (↑s (i.succAbove j))) (x (i.succAbove j)))) ^ 2 = ∑ s, ∫ (x : Space), 1 * dd k (↑(b (↑s i))) x ^ 2
      simp only [one_mul] at p
      --> p : ∀ (k : Fin 3), ∫ (x : Cf (n + 1 + 1)), … = ∑ x, ∫ (x_1 : Space), dd k (↑(b (↑x i))) x_1 ^ 2
      simp only [qi,d,mul_pow,mul_left_comm _ (c^2),integral_const_mul,p]
      --> ⊢ (∑ x, c ^ 2 * ∑ x_1, ∫ (x_2 : Space), dd x (↑(b (↑x_1 i))) x_2 ^ 2) / 2 + c ^ 2 * ∫ (a : Cf (n + 2)), Vn (a i) * g a ^ 2 = c ^ 2 * ∑ s, qq Vn ↑(b (↑s i))
      simp only [g,sl,pr,Fin.prod_univ_succAbove _ i,one b o i Vnl _ fun j=>ts (b j),qq,sum_add_distrib,←sum_div,←mul_sum]
      --> ⊢ (c ^ 2 * ∑ i_1, ∑ x, ∫ (x_1 : Space), dd i_1 (↑(b (↑x i))) x_1 ^ 2) / 2 + c ^ 2 * ∑ s, ∫ (x : Space), Vn x * ↑(b (↑s i)) x ^ 2 = c ^ 2 * ((∑ i_1, ∑ k, ∫ (x : Space), dd k (↑(b (↑i_1 i))) x ^ 2) / 2 + ∑ x, ∫ (x_1 : Space), Vn x_1 * ↑(b (↑x i)) x_1 ^ 2)
      rw [sum_comm];/-> ⊢ (c ^ 2 * ∑ y, ∑ x, ∫ (x_1 : Space), dd x (↑(b (↑y i))) x_1 ^ 2) / 2 + … = … -/ ring
    simp only [A,←mul_sum];rw [sum_comm]
    --> ⊢ c ^ 2 * ∑ y, ∑ x, qq Vn ↑(b (↑y x)) = ∑ i, qq Vn ↑(b i)
    simp only [fun s:SG (n+2) u=>Equiv.sum_comp s.1 fun i=>qq Vn (b i),S]
  --> ⊢ ∫ (x : Cf (n + 2)), (∑ i, ∑ j < i, 1 / ‖x i - x j‖) * (c * g x) ^ 2 = (∑ i, ∑ j, X2 u b i j) / 2
  refine (((HI.u fun i=>HI.s (Iio i) fun j h=>two b o i j (mem_Iio.1 h).ne).m (c^2)).c (fun x=>by simp only [←sum_mul,g];ring) ?_).e
  --> ⊢ (∑ i, ∑ j, X2 u b i j) / 2 = c ^ 2 * ∑ i, ∑ i_1 < i, ∑ s, X2 u b (↑s i) (↑s i_1)
  rw [←S (_/2)];congr 1
  --> ⊢ ∑ s, (∑ i, ∑ j, X2 u b i j) / 2 = ∑ i, ∑ i_1 < i, ∑ s, X2 u b (↑s i) (↑s i_1)
  simp only [sum_comm (s:=Iio _)];conv_rhs=>rw [sum_comm]
  --> ⊢ ∑ s, (∑ i, ∑ j, X2 u b i j) / 2 = ∑ y, ∑ x, ∑ x_1 < x, X2 u b (↑y x) (↑y x_1)
  refine sum_congr rfl fun s _=>?_
  --> s : ↥(SG (n + 2) u);  x✝ : s ∈ univ
  --> ⊢ (∑ i, ∑ j, X2 u b i j) / 2 = ∑ x, ∑ x_1 < x, X2 u b (↑s x) (↑s x_1)
  have sy i j k l:XX b i j k l=XX b k l i j:=(integral_prod_swap _).symm.trans (by simp only [XX,cw,Prod.swap];congr 1;ext p;rw [norm_sub_rev];/-> i j k l : Fin (n + 2);  p : Space × Space  ⊢ 1 / ‖p.1 - p.2‖ * (↑(b i) p.2 * ↑(b j) p.2 * (↑(b k) p.1 * ↑(b l) p.1)) = 1 / ‖p.1 - p.2‖ * (↑(b k) p.1 * ↑(b l) p.1 * (↑(b i) p.2 * ↑(b j) p.2)) -/ ring)
  have t:=tri (fun i j=>X2 u b (s.1 i) (s.1 j)) fun i j=>congrArg₂ (·-·) (sy _ _ _ _) (congrArg₂ (·*·) (if_congr Iff.comm rfl rfl) (sy _ _ _ _))
  --> t : ∑ i, ∑ j, X2 u b (↑s i) (↑s j) = 2 * ∑ i, ∑ j < i, X2 u b (↑s i) (↑s j) + ∑ i, X2 u b (↑s i) (↑s i)
  have z i:X2 u b i i=0:=by simp [X2]
  simp only [z,sum_const_zero,Equiv.sum_comp s.1 (X2 u b _)] at t
  --> t : ∑ x, ∑ i, X2 u b (↑s x) i = 2 * ∑ i, ∑ j < i, X2 u b (↑s i) (↑s j) + 0
  rw [Equiv.sum_comp s.1 fun i=>∑ j,X2 u b i j] at t;/-> t : ∑ i, ∑ j, X2 u b i j = 2 * ∑ i, ∑ j < i, X2 u b (↑s i) (↑s j) + 0 -/ linarith
lemma slater (a:Fin 23→DD) (b:Fin 18→DD) (p:Orthonormal ℝ fun i=>JJ (a i)) (q:Orthonormal ℝ fun i=>JJ (b i)):∃ f A B,(Sy 23).IsState f ∧ (Sy 23).energy f=A+B/2+408/4.228 ∧
    HI (fun x=>(∑ i,gr (a i) x+∑ i,gr (b i) x)/2+Vn x*(Gm (a ·) x x+Gm (b ·) x x)) A ∧ HI (fun p=>cw p*P2 (a ·) (b ·) p.1 p.2) B:=by
  let c:Fin (23+18)→DD:=Fin.append a b
  have o:ON 23 fun i=>c i:=fun i j h=>by
    --> i j : Fin (23 + 18);  h : ↑i < 23 ↔ ↑j < 23
    --> ⊢ ∫ (x : Space), (fun i => ↑(c i)) i x * (fun i => ↑(c i)) j x = if i = j then 1 else 0
    refine (inn2 (ts _).l (ts _).l).symm.trans (show ⟪JJ (c i),JJ (c j)⟫=_ from ?_)
    --> ⊢ ⟪JJ (c i), JJ (c j)⟫ = if i = j then 1 else 0
    induction i using Fin.addCases <;> induction j using Fin.addCases <;> simp only [c,Fin.append_left,Fin.append_right,orthonormal_iff_ite.1 p,orthonormal_iff_ite.1 q] <;> simp [Fin.ext_iff] at h ⊢
  obtain ⟨f,T,P,N,A,B⟩:=slater0 (n:=39) c o
  --> f : Cf (39 + 2) → ℝ;  T : Ts f
  --> P : Pauli 23 f ∧ ∀ (x : Cf (39 + 2)), f x ≠ 0 → ∀ (i : Fin (39 + 2)), x i ∈ region
  --> N : ∫ (x : Cf (39 + 2)), f x ^ 2 = 1;  A : ∑ i, qi Vn f i = ∑ i, qq Vn ↑(c i)
  --> B : ∫ (x : Cf (39 + 2)), (∑ i, ∑ j < i, 1 / ‖x i - x j‖) * f x ^ 2 = (∑ i, ∑ j, X2 23 c i j) / 2
  have s:(Sy 23).IsState f:=⟨T.1,T.2,P,N⟩
  refine ⟨f,∑ i,qq Vn (c i),∑ i,∑ j,X2 23 c i j,s,(enE s).trans (congrArg₂ (fun a b:ℝ=>a+b+408/4.228) A B),?_,?_⟩
  --> ⊢ HI … (∑ i, qq Vn ↑(c i))
  · refine (HI.u fun i=>((HI.u fun k=>hI ((ts (c i)).k k).sq.i).m 2⁻¹).add (hI ((ts (c i)).sq.v Vnl))).c (fun x=>?_) (by simp only [qq,inv_mul_eq_div])
    --> x : Space  ⊢ … = ∑ i, (2⁻¹ * ∑ i_1, dd i_1 (↑(c i)) x ^ 2 + Vn x * ↑(c i) x ^ 2)
    rw [Fin.sum_univ_add (a:=23) (b:=18)];simp only [c,Fin.append_left,Fin.append_right,sum_add_distrib,←mul_sum,gr,Gm,sq];/-> ⊢ (∑ i, ∑ x_1, dd x_1 (↑(a i)) x * dd x_1 (↑(a i)) x + ∑ i, ∑ x_1, dd x_1 (↑(b i)) x * dd x_1 (↑(b i)) x) / 2 + Vn x * (∑ x_1, ↑(a x_1) x * ↑(a x_1) x + ∑ x_1, ↑(b x_1) x * ↑(b x_1) x) = 2⁻¹ * ∑ i, ∑ x_1, dd x_1 (↑(a i)) x * dd x_1 (↑(a i)) x + Vn x * ∑ i, ↑(a i) x * ↑(a i) x + (2⁻¹ * ∑ i, ∑ x_1, dd x_1 (↑(b i)) x * dd x_1 (↑(b i)) x + Vn x * ∑ i, ↑(b i) x * ↑(b i) x) -/ ring
  --> ⊢ HI (fun p => cw p * P2 (fun x => ↑(a x)) (fun x => ↑(b x)) p.1 p.2) (∑ i, ∑ j, X2 23 c i j)
  have X i j k l:=hI (cwi ((ts (c i)).mul (ts (c j))) ((ts (c k)).mul (ts (c l))))
  --> X : ∀ (i j k l : Fin (23 + 18)), HI (fun p => cw p * (↑(c i) p.1 * ↑(c j) p.1 * (↑(c k) p.2 * ↑(c l) p.2))) (∫ (x : Space × Space), cw x * (↑(c i) x.1 * ↑(c j) x.1 * (↑(c k) x.2 * ↑(c l) x.2)))
  refine (HI.u fun i=>HI.u fun j=>(X i i j j).sub ((X i j j i).m (if (i.1<23 ↔ j.1<23) then 1 else 0))).c (fun x=>?_) rfl
  --> x : Space × Space
  --> ⊢ cw x * P2 (fun x => ↑(a x)) (fun x => ↑(b x)) x.1 x.2 = ∑ i, ∑ i_1, (cw x * (↑(c i) x.1 * ↑(c i) x.1 * (↑(c i_1) x.2 * ↑(c i_1) x.2)) - (if ↑i < 23 ↔ ↑i_1 < 23 then 1 else 0) * (cw x * (↑(c i) x.1 * ↑(c i_1) x.1 * (↑(c i_1) x.2 * ↑(c i) x.2))))
  have e (f g:DD):f.1 x.1*g.1 x.1*(g.1 x.2*f.1 x.2)=(f.1 x.1*f.1 x.2)*(g.1 x.1*g.1 x.2):=by ring
  conv_rhs=>enter [2,i,2,j,2];rw [e]
  --> ⊢ … = ∑ i, ∑ j, (cw x * (↑(c i) x.1 * ↑(c i) x.1 * (↑(c j) x.2 * ↑(c j) x.2)) - (if ↑i < 23 ↔ ↑j < 23 then 1 else 0) * (cw x * (↑(c i) x.1 * ↑(c i) x.2 * (↑(c j) x.1 * ↑(c j) x.2))))
  simp only [Fin.sum_univ_add (a:=23) (b:=18),c,Fin.append_left,Fin.append_right]
  have k (i:ℕ):¬23+i<23:=by omega
  simp only [Fin.val_castAdd,Fin.val_natAdd,Fin.is_lt,k,iff_self,iff_true,true_iff,if_true,if_false,one_mul,zero_mul,sub_zero,sum_add_distrib,sum_sub_distrib]
  simp only [←mul_sum,←sum_mul,P2,Pd,Gm];ring
lemma PdE {n} (b:Fin n→Space→ℝ) (x y):Pd b x y=(∑ i,∑ j,(b i x*b j y-b i y*b j x)^2)/2:=by
  have e (a b c d:ℝ):(a*b-c*d)^2=(a*a)*(b*b)+(c*c)*(d*d)-2*((a*c)*(d*b)):=by ring
  simp only [e,sum_add_distrib,sum_sub_distrib,←mul_sum,←sum_mul,Pd,Gm];/-> ⊢ (∑ i, b i x * b i x) * ∑ i, b i y * b i y - (∑ i, b i x * b i y) ^ 2 = ((∑ i, b i x * b i x) * ∑ i, b i y * b i y + (∑ i, b i y * b i y) * ∑ i, b i x * b i x - 2 * ((∑ i, b i x * b i y) * ∑ i, b i x * b i y)) / 2 -/ ring
lemma orth {n} (g:Fin n→DD) {A:ℝ} (ap:0< A) (h:∀ c:Fin n→ℝ,∑ i,c i*c i=1→1/A≤‖JJ (∑ i,c i•g i)‖^2 ∧ ‖JJ (∑ i,c i•g i)‖^2≤1):
    ∃ b:Fin n→DD,(Orthonormal ℝ fun i=>JJ (b i)) ∧ ∀ x,Gm (g ·) x x≤ Gm (b ·) x x ∧ Gm (b ·) x x≤ A*Gm (g ·) x x ∧ ∑ i,gr (b i) x≤ A*∑ i,gr (g i) x ∧ ∀ y,Pd (b ·) x y≤ A^2*Pd (g ·) x y:=by
  let T:EuclideanSpace ℝ (Fin n)→L[ℝ]Lp ℝ 2 (volume:Measure Space):=∑ i,(EuclideanSpace.proj i).smulRight (JJ (g i))
  have s:(T.adjoint ∘L T).IsSymmetric:=fun x y=>(T.adjoint_inner_left _ _).trans (T.adjoint_inner_right _ _).symm
  obtain ⟨v,e,ve⟩:∃ (v:OrthonormalBasis (Fin n) ℝ (EuclideanSpace ℝ (Fin n))) (e:Fin n→ℝ),∀ i,T.adjoint (T (v i))=e i•v i:=⟨_,_,s.apply_eigenvectorBasis finrank_euclideanSpace_fin⟩
  let f i:DD:=∑ j,v i j•g j
  have tf i:JJ (f i)=T (v i):=by simp [f,T]
  have o:=orthonormal_iff_ite.1 v.orthonormal
  --> o : ∀ (i j : Fin n), ⟪v i, v j⟫ = if i = j then 1 else 0
  have ff i j:⟪JJ (f i),JJ (f j)⟫=e i*(if i=j then 1 else 0):=by rw [tf,tf,←T.adjoint_inner_left,ve,real_inner_smul_left,o]
  have C i:∃ c:ℝ,c^2*e i=1 ∧ 1≤ c^2 ∧ c^2≤ A:=by
    have k:1/A≤‖JJ (f i)‖^2 ∧ ‖JJ (f i)‖^2≤1:=h (v i) (by simp [←sq,←EuclideanSpace.real_norm_sq_eq])
    rw [←real_inner_self_eq_norm_sq,ff,if_pos rfl,mul_one,one_div] at k
    --> k : A⁻¹ ≤ e i ∧ e i ≤ 1
    have p:0< e i:=(inv_pos.2 ap).trans_le k.1
    use √((e i)⁻¹);rw [Real.sq_sqrt (by positivity)]
    --> ⊢ (e i)⁻¹ * e i = 1 ∧ 1 ≤ (e i)⁻¹ ∧ (e i)⁻¹ ≤ A
    exact ⟨inv_mul_cancel₀ p.ne',(one_le_inv₀ p).2 k.2,inv_le_of_inv_le₀ ap k.1⟩
  choose c c0 c1 c2 using C
  --> c : Fin n → ℝ;  c0 : ∀ (i : Fin n), c i ^ 2 * e i = 1;  c1 : ∀ (i : Fin n), 1 ≤ c i ^ 2
  --> c2 : ∀ (i : Fin n), c i ^ 2 ≤ A
  have I (L M:DD→ₗ[ℝ]ℝ):∑ i,L (f i)*M (f i)=∑ i,L (g i)*M (g i):=by
    simpa [f,PiLp.inner_apply,mul_comm] using v.sum_inner_mul_inner (WithLp.toLp 2 fun i=>L (g i)) (WithLp.toLp 2 fun i=>M (g i))
  clear_value f
  have G x y:Gm (g ·) x y=Gm (f ·) x y:=(I ⟨⟨fun f=>f.1 x,fun _ _=>rfl⟩,fun _ _=>rfl⟩ ⟨⟨fun f=>f.1 y,fun _ _=>rfl⟩,fun _ _=>rfl⟩).symm
  refine ⟨fun i=>c i•f i,orthonormal_iff_ite.2 fun i j=>?_,fun x=>⟨?_,?_,?_,fun y=>?_⟩⟩
  --> i j : Fin n  ⊢ ⟪JJ ((fun i => c i • f i) i), JJ ((fun i => c i • f i) j)⟫ = if i = j then 1 else 0
  · simp only [map_smul,real_inner_smul_left,real_inner_smul_right,ff]
    --> ⊢ c j * (c i * (e i * if i = j then 1 else 0)) = if i = j then 1 else 0
    split_ifs with k
    --> k : i = j  ⊢ c j * (c i * (e i * 1)) = 1
    · subst k;/-> ⊢ c i * (c i * (e i * 1)) = 1 -/ linear_combination c0 i
    --> k : ¬i = j  ⊢ c j * (c i * (e i * 0)) = 0
    · simp
  --> x : Space  ⊢ Gm (fun x => ↑(g x)) x x ≤ Gm (fun x => ↑((fun i => c i • f i) x)) x x
  · rw [G];refine sum_le_sum fun i _=>?_
    --> i : Fin n;  x✝ : i ∈ univ
    --> ⊢ (fun x => ↑(f x)) i x * (fun x => ↑(f x)) i x ≤ … i x * (fun x => ↑((fun i => c i • f i) x)) i x
    simp;/-> ⊢ ↑(f i) x * ↑(f i) x ≤ c i * ↑(f i) x * (c i * ↑(f i) x) -/ linear_combination (f i).1 x^2*c1 i
  --> x : Space  ⊢ Gm (fun x => ↑((fun i => c i • f i) x)) x x ≤ A * Gm (fun x => ↑(g x)) x x
  · rw [G];simp only [Gm,mul_sum];refine sum_le_sum fun i _=>?_
    --> i : Fin n;  x✝ : i ∈ univ  ⊢ ↑(c i • f i) x * ↑(c i • f i) x ≤ A * (↑(f i) x * ↑(f i) x)
    simp;/-> ⊢ c i * ↑(f i) x * (c i * ↑(f i) x) ≤ A * (↑(f i) x * ↑(f i) x) -/ linear_combination (f i).1 x^2*c2 i
  --> x : Space  ⊢ ∑ i, gr (↑((fun i => c i • f i) i)) x ≤ A * ∑ i, gr (↑(g i)) x
  · simp only [gr,sum_comm (s:=(univ:Finset (Fin n))),Submodule.coe_smul,ddS]
    --> ⊢ ∑ y, ∑ x_1, (c x_1 * dd y (↑(f x_1)) x) ^ 2 ≤ A * ∑ y, ∑ x_1, dd y (↑(g x_1)) x ^ 2
    rw [mul_sum];refine sum_le_sum fun k _=>?_
    --> k : Fin 3;  x✝ : k ∈ univ
    --> ⊢ ∑ x_1, (c x_1 * dd k (↑(f x_1)) x) ^ 2 ≤ A * ∑ x_1, dd k (↑(g x_1)) x ^ 2
    let L:DD→ₗ[ℝ]ℝ:=⟨⟨fun f=>dd k f x,fun f g=>ddA k f g x⟩,fun c f=>ddS k c f x⟩
    have:∑ i,dd k (f i) x^2=∑ i,dd k (g i) x^2:=by simp only [sq];/-> ⊢ ∑ x_1, dd k (↑(f x_1)) x * dd k (↑(f x_1)) x = ∑ x_1, dd k (↑(g x_1)) x * dd k (↑(g x_1)) x -/ exact I L L
    rw [←this,mul_sum];/-> ⊢ ∑ x_1, (c x_1 * dd k (↑(f x_1)) x) ^ 2 ≤ ∑ i, A * dd k (↑(f i)) x ^ 2 -/ exact sum_le_sum fun i _=>by linear_combination dd k (f i) x^2*c2 i
  --> x y : Space  ⊢ Pd (fun x => ↑((fun i => c i • f i) x)) x y ≤ A ^ 2 * Pd (fun x => ↑(g x)) x y
  rw [show Pd (g ·) x y=Pd (f ·) x y by simp only [Pd,G],PdE,PdE,←mul_div_assoc]
  --> ⊢ (∑ i, ∑ j, (↑((fun i => c i • f i) i) x * ↑((fun i => c i • f i) j) y - ↑((fun i => c i • f i) i) y * ↑((fun i => c i • f i) j) x) ^ 2) / 2 ≤ (A ^ 2 * ∑ i, ∑ j, (↑(f i) x * ↑(f j) y - ↑(f i) y * ↑(f j) x) ^ 2) / 2
  simp only [mul_sum];gcongr with i _ j _
  --> i : Fin n;  a✝¹ : i ∈ univ;  j : Fin n;  a✝ : j ∈ univ
  --> ⊢ (↑(c i • f i) x * ↑(c j • f j) y - ↑(c i • f i) y * ↑(c j • f j) x) ^ 2 ≤ A ^ 2 * …
  simp
  --> ⊢ (c i * ↑(f i) x * (c j * ↑(f j) y) - c i * ↑(f i) y * (c j * ↑(f j) x)) ^ 2 ≤ …
  linear_combination ((f i).1 x*(f j).1 y-(f i).1 y*(f j).1 x)^2*mul_le_mul (c2 i) (c2 j) (sq_nonneg _) ap.le

end
noncomputable section
open Finset Numerics
open scoped RealInnerProductSpace
open ProbabilityTheory in
lemma mom1 (c a b:ℝ) {v:NNReal} (h:v≠0):HI (fun x=>gaussianPDFReal c v x*((x-a)*(x-b))) (v+(c-a)*(c-b)):=by
  have I {f:ℝ→ℝ} (i:Integrable f (gaussianReal c v)):HI (fun x=>gaussianPDFReal c v x*f x) (∫ x,f x ∂gaussianReal c v):=by
    refine ⟨?_,(integral_gaussianReal_eq_integral_smul h).symm⟩
    --> ⊢ Integrable (fun x => gaussianPDFReal c v x * f x) ℙ
    rw [gaussianReal_of_var_ne_zero _ h,integrable_withDensity_iff_integrable_smul' (measurable_gaussianPDF _ _) (by simp [gaussianPDF])] at i
    --> i : Integrable (fun x => (gaussianPDF c v x).toReal • f x) ℙ
    simpa using i
  have m:MemLp (fun x:ℝ=>x) 2 (gaussianReal c v):=memLp_id_gaussianReal 2
  have e:=variance_fun_id_gaussianReal (μ:=c) (v:=v)
  --> e : Var[fun x => x; gaussianReal c v] = ↑v
  rw [variance_eq_integral (by fun_prop),integral_id_gaussianReal] at e
  --> e : ∫ (ω : ℝ), (ω - c) ^ 2 ∂gaussianReal c v = ↑v
  refine (((I (f:=fun x=>(x-c)^2) (m.sub (memLp_const c)).integrable_sq).add ((I (m.integrable (by simp))).m (2*c-a-b))).add (I (integrable_const (a*b-c^2)))).c (fun x=>by ring) ?_
  --> ⊢ ↑v + (c - a) * (c - b) = ∫ (x : ℝ), (x - c) ^ 2 ∂gaussianReal c v + (2 * c - a - b) * ∫ (x : ℝ), x ∂gaussianReal c v + ∫ (x : ℝ), a * b - c ^ 2 ∂gaussianReal c v
  rw [e];simp;/-> ⊢ ↑v + (c - a) * (c - b) = ↑v + (2 * c - a - b) * c + (a * b - c ^ 2) -/ ring
open ProbabilityTheory in
lemma mom3 {s} (h:0< s) (c:Space) (k) (a b:ℝ):HI (fun x=>ga s c x*((x k-a)*(x k-b))) (s/2+(c k-a)*(c k-b)):=by
  obtain ⟨v,e⟩:∃ v:NNReal,(v:ℝ)=s/2:=⟨⟨s/2,by positivity⟩,rfl⟩
  have n:v≠0:=by rintro rfl;simp at e;/-> e : 0 = s / 2  ⊢ False -/ linarith
  let f i (x:ℝ):=gaussianPDFReal (c i) v x*(if i=k then (x-a)*(x-b) else 1)
  have I i:HI (f i) (if i=k then s/2+(c k-a)*(c k-b) else 1):=by
    by_cases g:i=k <;> simp only [f,g,if_true,if_false,mul_one,←e]
    --> g : i = k
    --> ⊢ HI (fun x => gaussianPDFReal (c.ofLp k) v x * ((x - a) * (x - b))) (↑v + (c.ofLp k - a) * (c.ofLp k - b))
    exacts [mom1 _ _ _ n,⟨integrable_gaussianPDFReal _ _,integral_gaussianPDFReal_eq_one _ n⟩]
  have m:=PiLp.volume_preserving_ofLp (Fin 3)
  --> m : MeasurePreserving WithLp.ofLp ℙ ℙ
  have J:HI (fun x:Space=>∏ i,f i (x i)) (∏ i,∫ x,f i x):=⟨m.integrable_comp_of_integrable (Integrable.fintype_prod fun i=>(I i).i),(m.integral_comp (MeasurableEquiv.toLp 2 (Fin 3→ℝ)).symm.measurableEmbedding fun x=>∏ i,f i (x i)).trans (integral_fintype_prod_volume_eq_prod f)⟩
  refine J.c (fun x=>?_) (by simp [fun i=>(I i).e])
  --> x : Space  ⊢ ga s c x * ((x.ofLp k - a) * (x.ofLp k - b)) = ∏ i, f i (x.ofLp i)
  simp only [f,prod_mul_distrib,prod_ite_eq',mem_univ,if_true]
  --> ⊢ … = (∏ x_1, gaussianPDFReal (c.ofLp x_1) v (x.ofLp x_1)) * ((x.ofLp k - a) * (x.ofLp k - b))
  congr 1
  --> ⊢ ga s c x = ∏ x_1, gaussianPDFReal (c.ofLp x_1) v (x.ofLp x_1)
  simp only [gaussianPDFReal,prod_mul_distrib,prod_const,card_fin,←Real.exp_sum,ga,e]
  --> ⊢ (√(Real.pi * s))⁻¹ ^ 3 * Real.exp (-‖x - c‖ ^ 2 / s) = (√(2 * Real.pi * (s / 2)))⁻¹ ^ 3 * Real.exp (∑ x_1, -(x.ofLp x_1 - c.ofLp x_1) ^ 2 / (2 * (s / 2)))
  congr 2
  --> ⊢ (√(Real.pi * s))⁻¹ = (√(2 * Real.pi * (s / 2)))⁻¹
  · congr 2;/-> ⊢ Real.pi * s = 2 * Real.pi * (s / 2) -/ ring
  --> ⊢ -‖x - c‖ ^ 2 / s = ∑ x_1, -(x.ofLp x_1 - c.ofLp x_1) ^ 2 / (2 * (s / 2))
  simp [nsq,Fin.sum_univ_three];/-> ⊢ (-(x.ofLp 2 - c.ofLp 2) ^ 2 + (-(x.ofLp 1 - c.ofLp 1) ^ 2 + -(x.ofLp 0 - c.ofLp 0) ^ 2)) / s = -(x.ofLp 0 - c.ofLp 0) ^ 2 / (2 * (s / 2)) + -(x.ofLp 1 - c.ofLp 1) ^ 2 / (2 * (s / 2)) + -(x.ofLp 2 - c.ofLp 2) ^ 2 / (2 * (s / 2)) -/ ring
def cv (a:ℕ):Space:=WithLp.toLp 2 fun k=>ce a k
def gb (a:ℕ):=ga (ws a) (cv a)
def pv (a b:ℕ):Space:=WithLp.toLp 2 fun k=>pc a b k
def qv (m a b:ℕ):Space:=WithLp.toLp 2 fun k=>qc m a b k
def ew (m:ℕ) (x:Space):=Real.exp (∑ k:Fin 3,vv m k*x k-off m)
lemma ew6 (x):ew 6 x=1:=by simp [ew,vv,off,Fin.sum_univ_three]
lemma gbd (a k x):dd k (gb a) x= -2/ws a*(x k-ce a k)*gb a x:=by
  unfold dd gb ga
  --> ⊢ (fderiv ℝ (fun x => (√(Real.pi * ws a))⁻¹ ^ 3 * Real.exp (-‖x - cv a‖ ^ 2 / ws a)) x) (EuclideanSpace.single k 1) = -2 / ws a * (x.ofLp k - ce a ↑k) * ((√(Real.pi * ws a))⁻¹ ^ 3 * Real.exp (-‖x - cv a‖ ^ 2 / ws a))
  simp only [div_eq_mul_inv]
  --> ⊢ (fderiv ℝ (fun x => (√(Real.pi * ws a))⁻¹ ^ 3 * Real.exp (-‖x - cv a‖ ^ 2 * (ws a)⁻¹)) x) (EuclideanSpace.single k 1) = -2 * (ws a)⁻¹ * (x.ofLp k - ce a ↑k) * ((√(Real.pi * ws a))⁻¹ ^ 3 * Real.exp (-‖x - cv a‖ ^ 2 * (ws a)⁻¹))
  rw [((((hasFDerivAt_sub_const (𝕜:=ℝ) (x:=x) (cv a)).norm_sq.fun_neg).mul_const _).exp.const_mul _).fderiv]
  --> ⊢ ((√(Real.pi * ws a))⁻¹ ^ 3 • … • (ws a)⁻¹ • -(2 • (innerSL ℝ) (x - cv a) ∘SL ContinuousLinearMap.id ℝ Space)) (EuclideanSpace.single k 1) = …
  simp [EuclideanSpace.inner_single_right,cv];/-> ⊢ (√(Real.pi * ws a) ^ 3)⁻¹ * (Real.exp (-(‖x - WithLp.toLp 2 fun k => ce a ↑k‖ ^ 2 * (ws a)⁻¹)) * ((ws a)⁻¹ * (2 * (x.ofLp k - ce a ↑k)))) = 2 * (ws a)⁻¹ * (x.ofLp k - ce a ↑k) * ((√(Real.pi * ws a) ^ 3)⁻¹ * Real.exp (-(‖x - WithLp.toLp 2 fun k => ce a ↑k‖ ^ 2 * (ws a)⁻¹))) -/ ring
def ob (o n:ℕ) (i:Fin n) (x:Space):=∑ a:Fin nb,co (o+i) a*gb a x
lemma obs (o n i):Sm (ob o n i):=ContDiff.sum fun _ _=>contDiff_const.mul (gas _ _)
lemma obd (o n i k x):dd k (ob o n i) x=∑ a:Fin nb,co (o+i) a*dd k (gb a) x:=by
  unfold dd ob
  --> ⊢ (fderiv ℝ (fun x => ∑ a, co (o + ↑i) ↑a * gb (↑a) x) x) (EuclideanSpace.single k 1) = ∑ a, co (o + ↑i) ↑a * (fderiv ℝ (gb ↑a) x) (EuclideanSpace.single k 1)
  rw [(HasFDerivAt.fun_sum fun (a:Fin nb) _=>(smD (f:=gb a) (gas _ _) x).const_mul _).fderiv];/-> ⊢ (∑ i_1, co (o + ↑i) ↑i_1 • fderiv ℝ (gb ↑i_1) x) (EuclideanSpace.single k 1) = … -/ simp
lemma bil {n m} (c:Fin n→Fin m→ℝ) (f g:Fin m→ℝ):∑ i,(∑ a,c i a*f a)*(∑ a,c i a*g a)=∑ a,∑ b,(∑ i,c i a*c i b)*(f a*g b):=by
  simp only [sum_mul_sum];rw [sum_comm];congr! 1;rw [sum_comm];simp only [sum_mul];congr! 2;/-> x✝² : Fin m;  a✝² : x✝² ∈ univ;  x✝¹ : Fin m;  a✝¹ : x✝¹ ∈ univ;  x✝ : Fin n;  a✝ : x✝ ∈ univ  ⊢ c x✝ x✝² * f x✝² * (c x✝ x✝¹ * g x✝¹) = c x✝ x✝² * c x✝ x✝¹ * (f x✝² * g x✝¹) -/ ring
lemma Gu (x y):Gm (ob 0 23) x y=∑ a:Fin nb,∑ b:Fin nb,Du a b*(gb a x*gb b y):=by simp only [Gm,ob,bil,Du,sum_range,zero_add]
lemma Gd (x y):Gm (ob 23 18) x y=∑ a:Fin nb,∑ b:Fin nb,Dd a b*(gb a x*gb b y):=by simp only [Gm,ob,bil,Dd,sum_range]
def rho (x):=Gm (ob 0 23) x x+Gm (ob 23 18) x x
def tau (x):=∑ i,gr (ob 0 23 i) x+∑ i,gr (ob 23 18 i) x
lemma rhoE (x):rho x=∑ a:Fin nb,∑ b:Fin nb,Dt a b*(gb a x*gb b x):=by simp only [rho,Gu,Gd,Dt,add_mul,sum_add_distrib]
lemma tauE (x):tau x=∑ k,∑ a:Fin nb,∑ b:Fin nb,Dt a b*(dd k (gb a) x*dd k (gb b) x):=by
  unfold tau gr
  --> ⊢ ∑ i, ∑ k, dd k (ob 0 23 i) x ^ 2 + ∑ i, ∑ k, dd k (ob 23 18 i) x ^ 2 = …
  rw [sum_comm,sum_comm (s:=(univ:Finset (Fin 18)))]
  --> ⊢ ∑ y, ∑ x_1, dd y (ob 0 23 x_1) x ^ 2 + ∑ y, ∑ x_1, dd y (ob 23 18 x_1) x ^ 2 = …
  simp only [sq,obd,bil,Dt,Du,Dd,sum_range,zero_add,add_mul,sum_add_distrib]
lemma half (n) (f:ℕ→ℕ→ℝ) (h:∀ a b,f a b=f b a):∑ a∈range n,∑ b∈range (a+1),wt a b*f a b=∑ a∈range n,∑ b∈range n,f a b:=by
  induction' n with n ih
  · simp
  rw [sum_range_succ,ih,sum_range_succ,sum_congr rfl fun b (k:b∈range n)=>show wt n b*f n b=2*f n b by simp [wt,(mem_range.1 k).ne']]
  simp [sum_range_succ,sum_add_distrib,h _ n,wt,←mul_sum];ring
def D4 (a b c d):=Dt a b*Dt c d-(Du a c*Du b d+Du a d*Du b c+Dd a c*Dd b d+Dd a d*Dd b c)/2
lemma P2E (x y):P2 (ob 0 23) (ob 23 18) x y=∑ a∈range nb,∑ b∈range (a+1),wt a b*∑ c∈range nb,∑ d∈range (c+1),wt c d*(D4 a b c d*((gb a x*gb b x)*(gb c y*gb d y))):=by
  have s a b:Dt a b=Dt b a:=by simp only [Dt,Du,Dd,mul_comm]
  have h a b:=half nb (fun c d=>D4 a b c d*((gb a x*gb b x)*(gb c y*gb d y))) fun c d=>by simp only [D4,s c d];/-> a b c d : ℕ  ⊢ (Dt a b * Dt d c - (Du a c * Du b d + Du a d * Du b c + Dd a c * Dd b d + Dd a d * Dd b c) / 2) * … = (Dt a b * Dt d c - (Du a d * Du b c + Du a c * Du b d + Dd a d * Dd b c + Dd a c * Dd b d) / 2) * (gb a x * gb b x * (gb d y * gb c y)) -/ ring
  --> h : ∀ (a b : ℕ), ∑ a_1 ∈ range nb, ∑ b_1 ∈ range (a_1 + 1), wt a_1 b_1 * (D4 a b a_1 b_1 * (gb a x * gb b x * (gb a_1 y * gb b_1 y))) = ∑ a_1 ∈ range nb, ∑ b_1 ∈ range nb, D4 a b a_1 b_1 * (gb a x * gb b x * (gb a_1 y * gb b_1 y))
  simp only [h]
  --> ⊢ P2 (ob 0 23) (ob 23 18) x y = ∑ x_1 ∈ range nb, ∑ x_2 ∈ range (x_1 + 1), wt x_1 x_2 * ∑ a ∈ range nb, ∑ b ∈ range nb, D4 x_1 x_2 a b * (gb x_1 x * gb x_2 x * (gb a y * gb b y))
  rw [half _ _ fun a b=>by simp only [D4,s a b];congr! 2;/-> a b x✝¹ : ℕ;  a✝¹ : x✝¹ ∈ range nb;  x✝ : ℕ;  a✝ : x✝ ∈ range nb  ⊢ (Dt b a * Dt x✝¹ x✝ - (Du a x✝¹ * Du b x✝ + Du a x✝ * Du b x✝¹ + Dd a x✝¹ * Dd b x✝ + Dd a x✝ * Dd b x✝¹) / 2) * (gb a x * gb b x * (gb x✝¹ y * gb x✝ y)) = (Dt b a * Dt x✝¹ x✝ - (Du b x✝¹ * Du a x✝ + Du b x✝ * Du a x✝¹ + Dd b x✝¹ * Dd a x✝ + Dd b x✝ * Dd a x✝¹) / 2) * (gb b x * gb a x * (gb x✝¹ y * gb x✝ y)) -/ ring]
  --> ⊢ P2 (ob 0 23) (ob 23 18) x y = ∑ a ∈ range nb, ∑ b ∈ range nb, ∑ a_1 ∈ range nb, ∑ b_1 ∈ range nb, D4 a b a_1 b_1 * (gb a x * gb b x * (gb a_1 y * gb b_1 y))
  have A (f:Fin nb→Fin nb→ℝ):(∑ a,∑ b,f a b)^2=∑ a,∑ b,∑ c,∑ d,(f a c*f b d+f a d*f b c)/2:=by
    simp only [←sum_div,sum_add_distrib,←mul_sum,←sum_mul];/-> ⊢ (∑ a, ∑ b, f a b) ^ 2 = ((∑ i, ∑ i_1, f i i_1) * ∑ i, ∑ i_1, f i i_1 + (∑ i, ∑ i_1, f i i_1) * ∑ i, ∑ i_1, f i i_1) / 2 -/ ring
  have B (f g:Fin nb→Fin nb→ℝ):(∑ a,∑ b,f a b)*(∑ a,∑ b,g a b)=∑ a,∑ b,∑ c,∑ d,f a b*g c d:=by simp only [←mul_sum,←sum_mul]
  trans rho x*rho y-Gm (ob 0 23) x y^2-Gm (ob 23 18) x y^2
  --> ⊢ P2 (ob 0 23) (ob 23 18) x y = rho x * rho y - Gm (ob 0 23) x y ^ 2 - Gm (ob 23 18) x y ^ 2
  · unfold P2 Pd rho;/-> ⊢ Gm (ob 0 23) x x * Gm (ob 0 23) y y - Gm (ob 0 23) x y ^ 2 + (Gm (ob 23 18) x x * Gm (ob 23 18) y y - Gm (ob 23 18) x y ^ 2) + Gm (ob 0 23) x x * Gm (ob 23 18) y y + Gm (ob 23 18) x x * Gm (ob 0 23) y y = (Gm (ob 0 23) x x + Gm (ob 23 18) x x) * (Gm (ob 0 23) y y + Gm (ob 23 18) y y) - Gm (ob 0 23) x y ^ 2 - Gm (ob 23 18) x y ^ 2 -/ ring
  --> ⊢ rho x * rho y - Gm (ob 0 23) x y ^ 2 - Gm (ob 23 18) x y ^ 2 = …
  rw [rhoE,rhoE,Gu,Gd,A,A,B]
  simp only [sum_range,←sum_sub_distrib,D4];congr! 4;/-> x✝³ : Fin nb;  a✝³ : x✝³ ∈ univ;  x✝² : Fin nb;  a✝² : x✝² ∈ univ;  x✝¹ : Fin nb;  a✝¹ : x✝¹ ∈ univ;  x✝ : Fin nb;  a✝ : x✝ ∈ univ  ⊢ (long) -/ ring
def ww (x):=∑ m∈range 6,ew m x
lemma ewp (m x):0< ew m x:=Real.exp_pos _
lemma wwp (x):0< ww x:=sum_pos (fun _ _=>ewp _ _) (by simp)
def st (t:ℝ):=Real.smoothTransition (t*100000000)
lemma stc:Continuous st:=by unfold st;/-> ⊢ Continuous fun t => (t * 100000000).smoothTransition -/ fun_prop
def Hh (y:ℝ):=∫ t in (0:ℝ)..y,st t
lemma Hd (y):HasDerivAt Hh (st y) y:=(stc.integral_hasStrictDerivAt 0 y).hasDerivAt
lemma Hm:Monotone Hh:=monotone_of_hasDerivAt_nonneg Hd fun _=>Real.smoothTransition.nonneg _
lemma Hz {y} (h:y≤0):Hh y=0:=by
  refine (intervalIntegral.integral_congr (g:=fun _=>0) fun t k=>Real.smoothTransition.zero_of_nonpos ?_).trans (by simp)
  --> t : ℝ;  k : t ∈ Set.uIcc 0 y  ⊢ t * 100000000 ≤ 0
  rw [Set.uIcc_of_ge h] at k;/-> k : t ∈ Set.Icc y 0 -/ linarith [k.2]
lemma Hp (y):0≤ Hh y:=(Hz (min_le_left 0 y)).ge.trans (Hm (min_le_right _ _))
def chi (x):=Hh (1-ww x)
lemma chis:Sm chi:=by
  refine ContDiff.comp (g:=Hh) (contDiff_infty_iff_deriv.2 ⟨fun y=>(Hd y).differentiableAt,?_⟩) (by unfold ww ew;/-> ⊢ ContDiff ℝ ↑⊤ fun x => 1 - ∑ m ∈ range 6, Real.exp (∑ k, vv m ↑k * x.ofLp k - off m) -/ fun_prop)
  --> ⊢ ContDiff ℝ (↑⊤) (deriv Hh)
  rw [funext fun y=>(Hd y).deriv];unfold st;/-> ⊢ ContDiff ℝ ↑⊤ fun t => (t * 100000000).smoothTransition -/ fun_prop
lemma chi1 (x):chi x^2≤1:=by
  refine pow_le_one₀ (Hp _) ((Hm (sub_le_self 1 (wwp x).le)).trans ?_)
  --> ⊢ Hh 1 ≤ 1
  exact (intervalIntegral.integral_mono (g:=fun _=>1) zero_le_one (stc.intervalIntegrable _ _) (by simp) fun _=>Real.smoothTransition.le_one _).trans (by simp)
lemma chi2 (x):0.99999998-2*ww x≤ chi x^2:=by
  have (y:ℝ):y-1e-8≤ Hh y:=by
    rcases le_or_gt y 1e-8 with h|h
    --> h : y ≤ 1e-8
    · linarith [Hp y]
    --> h : 1e-8 < y
    obtain ⟨c,k,e⟩:=exists_hasDerivAt_eq_slope Hh st h (fun y _=>(Hd y).continuousAt.continuousWithinAt) fun y _=>Hd y
    --> c : ℝ;  k : c ∈ Set.Ioo 1e-8 y;  e : st c = (Hh y - Hh 1e-8) / (y - 1e-8)
    rw [st,Real.smoothTransition.one_of_one_le (by linarith [k.1]),eq_div_iff (sub_pos.2 h).ne'] at e
    --> e : 1 * (y - 1e-8) = Hh y - Hh 1e-8
    linarith [Hp 1e-8]
  have:_≤ chi x:=this (1-ww x)
  --> this : 1 - ww x - 1e-8 ≤ chi x
  nlinarith only [this,sq_nonneg (chi x-1)]
section
variable (F:Facts)
include F
lemma bep (k:Fin 3):0< be k ∧ be k≤12:=F.2.2.2.2.2.2.2.1 k k.2
lemma chi0 (x) (h:x∉region):chi x=0:=by
  apply Hz;contrapose! h
  --> h : 0 < 1 - ww x  ⊢ x ∈ region
  have a m (k:m<6):=Real.exp_lt_one_iff.1 ((single_le_sum (fun m _=>(ewp m x).le) (mem_range.2 k)).trans_lt (sub_pos.1 h))
  --> a : ∀ m < 6, ∑ k, vv m ↑k * x.ofLp k - off m < 0
  refine regE.2 fun k=>?_
  --> k : Fin 3  ⊢ |x.ofLp k| < Lb k
  have p:=a k (by omega)
  --> p : ∑ k_1, vv ↑k ↑k_1 * x.ofLp k_1 - off ↑k < 0
  have q:=a (k+3) (by omega)
  --> q : ∑ k_1, vv (↑k + 3) ↑k_1 * x.ofLp k_1 - off (↑k + 3) < 0
  have r:=(bep F k).1
  --> r : 0 < be ↑k
  fin_cases k <;> simp [vv,off,Fin.sum_univ_three,Lb,abs_lt] at p q r ⊢ <;> constructor <;> nlinarith only [p,q,r]
lemma chig (x):gr chi x≤144*ww x^2 ∧ gr chi x≤144*ww x:=by
  have d:HasFDerivAt chi _ x:=(Hd (1-ww x)).comp_hasFDerivAt x ((HasFDerivAt.fun_sum (u:=range 6) fun m _=>((HasFDerivAt.fun_sum (u:=univ) fun (k:Fin 3) _=>((EuclideanSpace.proj k:Space→L[ℝ]ℝ).hasFDerivAt (x:=x)).const_mul (vv m k)).sub_const (off m)).exp).const_sub 1)
  --> d : HasFDerivAt chi (st (1 - ww x) • -∑ i ∈ range 6, Real.exp (∑ i_1, vv i ↑i_1 * (EuclideanSpace.proj i_1) x - off i) • ∑ i_1, vv i ↑i_1 • EuclideanSpace.proj i_1) x
  have e k:dd k chi x=st (1-ww x)*be k*(ew (k+3) x-ew k x):=by
    rw [dd,d.fderiv];/-> ⊢ (st (1 - ww x) • -∑ i ∈ range 6, Real.exp (∑ i_1, vv i ↑i_1 * (EuclideanSpace.proj i_1) x - off i) • ∑ i_1, vv i ↑i_1 • EuclideanSpace.proj i_1) (EuclideanSpace.single k 1) = … -/ fin_cases k <;> simp [ew,sum_range_succ,Fin.sum_univ_three,vv] <;> ring
  have p:=(ewp · x)
  --> p : ∀ (x_1 : ℕ), 0 < ew x_1 x
  have a k:dd k chi x^2≤1^2*12^2*(ew (k+3) x+ew k x)^2:=by
    rw [e,mul_pow,mul_pow]
    --> ⊢ st (1 - ww x) ^ 2 * be ↑k ^ 2 * (ew (↑k + 3) x - ew (↑k) x) ^ 2 ≤ …
    refine mul_le_mul ?_ (by nlinarith only [p k,p (k+3)]) (sq_nonneg _) (by norm_num)
    --> ⊢ st (1 - ww x) ^ 2 * be ↑k ^ 2 ≤ 1 ^ 2 * 12 ^ 2
    gcongr
    --> ⊢ 0 ≤ st (1 - ww x)
    exacts [Real.smoothTransition.nonneg _,Real.smoothTransition.le_one _,(bep F k).1.le,(bep F k).2]
  have b:gr chi x≤144*ww x^2:=by
    refine (sum_le_sum fun k _=>a k).trans ?_
    --> ⊢ ∑ i, 1 ^ 2 * 12 ^ 2 * (ew (↑i + 3) x + ew (↑i) x) ^ 2 ≤ 144 * ww x ^ 2
    rw [←mul_sum]
    --> ⊢ 1 ^ 2 * 12 ^ 2 * ∑ i, (ew (↑i + 3) x + ew (↑i) x) ^ 2 ≤ 144 * ww x ^ 2
    refine (mul_le_mul_of_nonneg_left (sum_sq_le_sq_sum_of_nonneg fun _ _=>(add_pos (p _) (p _)).le) (by norm_num)).trans_eq ?_
    --> ⊢ 1 ^ 2 * 12 ^ 2 * (∑ i, (ew (↑i + 3) x + ew (↑i) x)) ^ 2 = 144 * ww x ^ 2
    simp [ww,sum_range_succ,Fin.sum_univ_three];/-> ⊢ 12 ^ 2 * (ew 3 x + ew 0 x + (ew 4 x + ew 1 x) + (ew 5 x + ew 2 x)) ^ 2 = 144 * (ew 0 x + ew 1 x + ew 2 x + ew 3 x + ew 4 x + ew 5 x) ^ 2 -/ ring
  refine ⟨b,?_⟩
  --> ⊢ gr chi x ≤ 144 * ww x
  rcases le_total (ww x) 1 with h|h
  --> h : ww x ≤ 1
  · nlinarith only [b,h,wwp x]
  --> h : 1 ≤ ww x
  simp [gr,e,show st (1-ww x)=0 from Real.smoothTransition.zero_of_nonpos (by linarith),(wwp x).le]
lemma chik {g} (s:Sm g) (x):gr (fun x=>chi x*g x) x≤(1+2*ww x)*gr g x+216*ww x*(g x*g x):=by
  have p:=wwp x
  --> p : 0 < ww x
  have a k:2*ww x*dd k (fun x=>chi x*g x) x^2≤(2*ww x*(1+2*ww x))*dd k g x^2+((1+2*ww x)*g x^2)*dd k chi x^2:=by
    rw [show dd k (fun x=>chi x*g x) x=chi x*dd k g x+g x*dd k chi x by simp [dd,((smD chis x).fun_mul (smD s x)).fderiv]]
    --> ⊢ 2 * ww x * (chi x * dd k g x + g x * dd k chi x) ^ 2 ≤ …
    linear_combination (2*ww x*(1+2*ww x)*dd k g x^2)*chi1 x+sq_nonneg (2*ww x*chi x*dd k g x-g x*dd k chi x)
  have b:=sum_le_sum fun k (_:k∈univ)=>a k
  --> b : ∑ i, 2 * ww x * dd i (fun x => chi x * g x) x ^ 2 ≤ ∑ i, (2 * ww x * (1 + 2 * ww x) * dd i g x ^ 2 + (1 + 2 * ww x) * g x ^ 2 * dd i chi x ^ 2)
  simp only [sum_add_distrib,←mul_sum] at b
  --> b : 2 * ww x * ∑ i, dd i (fun x => chi x * g x) x ^ 2 ≤ 2 * ww x * (1 + 2 * ww x) * ∑ i, dd i g x ^ 2 + (1 + 2 * ww x) * g x ^ 2 * ∑ i, dd i chi x ^ 2
  obtain ⟨c,d⟩:=chig F x
  --> c : gr chi x ≤ 144 * ww x ^ 2;  d : gr chi x ≤ 144 * ww x
  unfold gr at *
  --> c : ∑ k, dd k chi x ^ 2 ≤ 144 * ww x ^ 2;  d : ∑ k, dd k chi x ^ 2 ≤ 144 * ww x
  --> ⊢ ∑ k, dd k (fun x => chi x * g x) x ^ 2 ≤ (1 + 2 * ww x) * ∑ k, dd k g x ^ 2 + 216 * ww x * (g x * g x)
  refine le_of_mul_le_mul_left ?_ p
  --> ⊢ ww x * … ≤ ww x * ((1 + 2 * ww x) * ∑ k, dd k g x ^ 2 + 216 * ww x * (g x * g x))
  linear_combination b/2+g x^2/2*c+ww x*g x^2*d
lemma wsp (a:Fin nb):0< ws a:=F.2.2.2.2.2.2.1 a a.2
lemma pwp (a b:Fin nb):0< pw a b:=by have:=wsp F a;have:=wsp F b;unfold pw;/-> this✝ : 0 < ws ↑a;  this : 0 < ws ↑b  ⊢ 0 < ws ↑a * ws ↑b / (ws ↑a + ws ↑b) -/ positivity
lemma gbb (a b:Fin nb) (x):gb a x*gb b x=ov a b*ga (pw a b) (pv a b) x:=by
  refine (gam (wsp F a) (wsp F b) _ _ _).trans (congrArg₂ _ ?_ rfl)
  --> ⊢ ga (ws ↑a + ws ↑b) (cv ↑a) (cv ↑b) = ov ↑a ↑b
  simp [ga,ov,nsq,cv,sum_range_succ]
lemma gbe (m) (a b:Fin nb) (x):ew m x*(gb a x*gb b x)=SS m a b*ga (pw a b) (qv m a b) x:=by
  have p:=pwp F a b
  --> p : 0 < pw ↑a ↑b
  have h (a b c d e f:ℝ) (k:a+b=c+d):Real.exp a*(e*(f*Real.exp b))=e*Real.exp c*(f*Real.exp d):=by
    have:=congrArg Real.exp k;simp only [Real.exp_add] at this;/-> this : Real.exp a * Real.exp b = Real.exp c * Real.exp d -/ linear_combination e*f*this
  rw [gbb F];apply h
  --> ⊢ ∑ k, vv m ↑k * x.ofLp k - off m + -‖x - pv ↑a ↑b‖ ^ 2 / pw ↑a ↑b = ∑ k ∈ range 3, (vv m k * pc (↑a) (↑b) k + pw ↑a ↑b * vv m k ^ 2 / 4) - off m + -‖x - qv m ↑a ↑b‖ ^ 2 / pw ↑a ↑b
  simp [nsq,pv,qv,qc,Fin.sum_univ_three,sum_range_succ];field_simp;ring
lemma iS (m) (a b:Fin nb):HI (fun x=>ew m x*(gb a x*gb b x)) (SS m a b):=((HI.mk (gai (pwp F a b) _) (ga1 (pwp F a b) _)).m _).c (gbe F m a b) (by simp)
lemma iA (m) (a b:Fin nb) (z:ℝ):HI (fun x:Space=>ew m x*(gb a x*gb b x)/‖x-!₂[0,0,z]‖) (AA m a b z):=by
  have e:=conv1 (pwp F a b) !₂[0,0,z] (qv m a b)
  --> e : ∫ (x : Space), 1 / ‖x - !₂[0, 0, z]‖ * ga (pw ↑a ↑b) (qv m ↑a ↑b) x = ka (pw ↑a ↑b) (‖qv m ↑a ↑b - !₂[0, 0, z]‖ ^ 2)
  refine ((HI.mk (.of_integral_ne_zero (e.trans_ne (kap (pwp F a b) _).ne')) e).m (SS m a b)).c (fun x=>by rw [gbe F];ring) ?_
  --> ⊢ AA m (↑a) (↑b) z = SS m ↑a ↑b * ka (pw ↑a ↑b) (‖qv m ↑a ↑b - !₂[0, 0, z]‖ ^ 2)
  simp [AA,kkE,nsq,qv]
lemma iES (m):HI (fun x=>ew m x*rho x) (ES m):=(HI.u fun a=>HI.u fun b=>(iS F m a b).m (Dt a b)).c (fun x=>by simp only [rhoE,mul_sum];congr! 2;ring) (by simp only [ES,sum_range])
lemma iEA (m):HI (fun x=>ew m x*(-Vn x*rho x)) (EA m):=(HI.u fun a=>HI.u fun b=>(((iA F m a b (-1.753)).m 24).add ((iA F m a b 2.475).m 17)).m (Dt a b)).c (fun x=>by simp only [rhoE,mul_sum,Vn,nA,nB];congr! 2;ring) (by simp only [EA,sum_range])
lemma iEK (m):HI (fun x=>ew m x*tau x) (EK m):=by
  refine (HI.u fun k=>HI.u fun a=>HI.u fun b=>((mom3 (pwp F a b) (qv m a b) k (ce a k) (ce b k)).m (4/(ws a*ws b)*SS m a b)).m (Dt a b)).c (fun x=>?_) (by simp only [EK,sum_range,KK,qv])
  --> x : Space
  --> ⊢ ew m x * tau x = ∑ i, ∑ i_1, ∑ i_2, Dt ↑i_1 ↑i_2 * (4 / (ws ↑i_1 * ws ↑i_2) * SS m ↑i_1 ↑i_2 * (ga (pw ↑i_1 ↑i_2) (qv m ↑i_1 ↑i_2) x * ((x.ofLp i - ce ↑i_1 ↑i) * (x.ofLp i - ce ↑i_2 ↑i))))
  simp only [tauE,mul_sum,gbd];congr! 3 with k _ a _ b
  --> k : Fin 3;  a✝² : k ∈ univ;  a : Fin nb;  a✝¹ : a ∈ univ;  b : Fin nb;  a✝ : b ∈ univ
  --> ⊢ ew m x * (Dt ↑a ↑b * (-2 / ws ↑a * (x.ofLp k - ce ↑a ↑k) * gb (↑a) x * (-2 / ws ↑b * (x.ofLp k - ce ↑b ↑k) * gb (↑b) x))) = Dt ↑a ↑b * (4 / (ws ↑a * ws ↑b) * SS m ↑a ↑b * (ga (pw ↑a ↑b) (qv m ↑a ↑b) x * ((x.ofLp k - ce ↑a ↑k) * (x.ofLp k - ce ↑b ↑k))))
  linear_combination Dt a b*4/(ws a*ws b)*(x k-ce a k)*(x k-ce b k)*gbe F m a b x
lemma ier (a b c d:Fin nb):HI (fun p=>cw p*((gb a p.1*gb b p.1)*(gb c p.2*gb d p.2))) (er a b c d):=by
  have s:=pwp F a b
  --> s : 0 < pw ↑a ↑b
  have t:=pwp F c d
  --> t : 0 < pw ↑c ↑d
  let f (p:Space×Space):=1/‖p.1-p.2‖*ga (pw a b) (pv a b) p.1*ga (pw c d) (pv c d) p.2
  have e:∫ y,∫ x,f (x,y)=ka (pw a b+pw c d) (‖pv c d-pv a b‖^2):=by simp only [f,integral_mul_const,conv1 s,norm_sub_rev (pv a b),conv2 s t]
  have n p:‖f p‖=f p:=Real.norm_of_nonneg (by unfold f ga;/-> p : Space × Space  ⊢ 0 ≤ 1 / ‖p.1 - p.2‖ * ((√(Real.pi * pw ↑a ↑b))⁻¹ ^ 3 * Real.exp (-‖p.1 - pv ↑a ↑b‖ ^ 2 / pw ↑a ↑b)) * ((√(Real.pi * pw ↑c ↑d))⁻¹ ^ 3 * Real.exp (-‖p.2 - pv ↑c ↑d‖ ^ 2 / pw ↑c ↑d)) -/ positivity)
  have i:Integrable f (volume.prod volume):=by
    refine (integrable_prod_iff' (Measurable.aestronglyMeasurable (by unfold f ga;fun_prop))).2 ⟨.of_forall fun y=>?_,?_⟩
    --> y : Space  ⊢ Integrable (fun x => f (x, y)) volume
    · exact (Integrable.of_integral_ne_zero ((conv1 s y (pv a b)).trans_ne (kap s _).ne')).mul_const (ga (pw c d) (pv c d) y)
    --> ⊢ Integrable (fun y => ∫ (x : Space), ‖f (x, y)‖) volume
    simp only [n];/-> ⊢ Integrable (fun y => ∫ (x : Space), f (x, y)) volume -/ exact .of_integral_ne_zero (e.trans_ne (kap (add_pos s t) _).ne')
  refine ((HI.mk i ((integral_prod_symm _ i).trans e)).m (ov a b*ov c d)).c (fun p=>by simp only [gbb F,f,cw];ring) ?_
  --> ⊢ er ↑a ↑b ↑c ↑d = ov ↑a ↑b * ov ↑c ↑d * ka (pw ↑a ↑b + pw ↑c ↑d) (‖pv ↑c ↑d - pv ↑a ↑b‖ ^ 2)
  simp [er,kkE,nsq,pv,sum_range_succ]
lemma iEE:HI (fun p=>cw p*P2 (ob 0 23) (ob 23 18) p.1 p.2) (EE nb):=by
  have h a (p:a∈range nb) b (q:b∈range (a+1)) c (r:c∈range nb) d (s:d∈range (c+1)):HI (fun p=>cw p*((gb a p.1*gb b p.1)*(gb c p.2*gb d p.2))) (er a b c d):=by
    rw [mem_range] at p q r s;/-> p : a < nb;  q : b < a + 1;  r : c < nb;  s : d < c + 1 -/ exact ier F ⟨a,p⟩ ⟨b,by omega⟩ ⟨c,r⟩ ⟨d,by omega⟩
  refine (HI.s _ fun a p=>HI.s _ fun b q=>(HI.s _ fun c r=>HI.s _ fun d s=>((h a p b q c r d s).m (D4 a b c d)).m (wt c d)).m (wt a b)).c (fun p=>?_) rfl
  --> p : Space × Space
  --> ⊢ … = ∑ i ∈ range nb, ∑ i_1 ∈ range (i + 1), wt i i_1 * ∑ i_2 ∈ range nb, ∑ i_3 ∈ range (i_2 + 1), wt i_2 i_3 * (D4 i i_1 i_2 i_3 * (cw p * (gb i p.1 * gb i_1 p.1 * (gb i_2 p.2 * gb i_3 p.2))))
  simp only [P2E,mul_sum,mul_left_comm (cw p)]
lemma orbs (o n) (p:psd n fun i j=>(if i=j then 1 else 0)-GG 6 (o+i) (o+j)) (q:psd n fun i j=>0.99999998*GG 6 (o+i) (o+j)-2*(∑ m∈range 6,GG m (o+i) (o+j))-(if i=j then 1/sc 2 else 0)):
    ∃ b:Fin n→DD,(Orthonormal ℝ fun i=>JJ (b i)) ∧ ∀ x,(0.99999998-2*ww x)*Gm (ob o n) x x≤ Gm (b ·) x x ∧ Gm (b ·) x x≤ sc 2*Gm (ob o n) x x ∧ ∑ i,gr (b i) x≤ sc 2*((1+2*ww x)*∑ i,gr (ob o n i) x+216*ww x*Gm (ob o n) x x) ∧ ∀ y,Pd (b ·) x y≤ sc 2^2*Pd (ob o n) x y:=by
  have ap:0< sc 2:=F.2.2.2.2.2.2.2.2.1
  let g i:DD:=⟨fun x=>chi x*ob o n i x,⟨chis.mul (obs _ _ _),HasCompactSupport.intro ((isCompact_univ_pi fun k=>isCompact_Icc (a:= -Lb k) (b:=Lb k)).image (PiLp.continuous_toLp 2 _)) fun x h=>mul_eq_zero_of_left (chi0 F x fun r=>h ⟨x.ofLp,fun k _=>abs_le.1 (regE.1 r k).le,rfl⟩) _⟩,fun x h=>mul_eq_zero_of_left (chi0 F x h) _⟩
  have I m (i j:Fin n):HI (fun x=>ew m x*(ob o n i x*ob o n j x)) (GG m (o+i) (o+j)):=(HI.u fun a=>HI.u fun b=>(iS F m a b).m (co (o+i) a*co (o+j) b)).c (fun x=>by rw [ob,ob,sum_mul_sum];simp only [mul_sum];congr! 2;ring) (by simp only [GG,sum_range])
  obtain ⟨b,O,h⟩:=orth g ap fun c hc=>by
    --> c : Fin n → ℝ;  hc : ∑ i, c i * c i = 1
    --> ⊢ 1 / sc 2 ≤ ‖JJ (∑ i, c i • g i)‖ ^ 2 ∧ ‖JJ (∑ i, c i • g i)‖ ^ 2 ≤ 1
    let Q m:=∑ i:Fin n,∑ j:Fin n,c i*c j*GG m (o+i) (o+j)
    have J m:HI (fun x=>ew m x*(∑ i,c i*ob o n i x)^2) (Q m):=(HI.u fun i=>HI.u fun j=>(I m i j).m (c i*c j)).c (fun x=>by rw [sq,sum_mul_sum];simp only [mul_sum];congr! 2;ring) rfl
    have N:HI (fun x=>chi x^2*(∑ i,c i*ob o n i x)^2) (‖JJ (∑ i,c i•g i)‖^2):=(hI (ts (∑ i,c i•g i)).sq.i).c (fun x=>by simp [g,mul_left_comm _ (chi x),←mul_sum,mul_pow]) (JJn _)
    have Z {M} (h:psd n M):0≤∑ i:Fin n,∑ j:Fin n,c i*c j*M i j:=by
      simpa [sum_range,mul_right_comm] using h fun i=>if h:i< n then c ⟨i,h⟩ else 0
    have p:=Z p
    --> p : 0 ≤ ∑ i, ∑ j, c i * c j * ((if ↑i = ↑j then 1 else 0) - GG 6 (o + ↑i) (o + ↑j))
    have q:=Z q
    --> q : 0 ≤ ∑ i, ∑ j, c i * c j * (0.99999998 * GG 6 (o + ↑i) (o + ↑j) - 2 * ∑ m ∈ range 6, GG m (o + ↑i) (o + ↑j) - if ↑i = ↑j then 1 / sc 2 else 0)
    simp only [mul_sub,sum_sub_distrib,mul_ite,mul_zero,Fin.val_inj,sum_ite_eq,mem_univ,if_true,←sum_mul,hc,one_mul,sub_nonneg] at p q
    --> p : ∑ x, ∑ x_1, c x * c x_1 * GG 6 (o + ↑x) (o + ↑x_1) ≤ 1
    --> q : 1 / sc 2 ≤ ∑ x, ∑ x_1, c x * c x_1 * (0.99999998 * GG 6 (o + ↑x) (o + ↑x_1)) - ∑ x, ∑ x_1, c x * c x_1 * (2 * ∑ m ∈ range 6, GG m (o + ↑x) (o + ↑x_1))
    constructor
    --> ⊢ 1 / sc 2 ≤ ‖JJ (∑ i, c i • g i)‖ ^ 2
    · refine q.trans (le_trans (le_of_eq ?_) ((((J 6).m 0.99999998).sub ((HI.s (range 6) fun m _=>J m).m 2)).le N fun x=>?_))
      --> ⊢ ∑ x, ∑ x_1, c x * c x_1 * (0.99999998 * GG 6 (o + ↑x) (o + ↑x_1)) - ∑ x, ∑ x_1, c x * c x_1 * (2 * ∑ m ∈ range 6, GG m (o + ↑x) (o + ↑x_1)) = 0.99999998 * Q 6 - 2 * ∑ i ∈ range 6, Q i
      · simp only [mul_left_comm (c _*c _),←mul_sum];/-> ⊢ 0.99999998 * ∑ i, ∑ i_1, c i * c i_1 * GG 6 (o + ↑i) (o + ↑i_1) - 2 * ∑ i, ∑ i_1, c i * c i_1 * ∑ m ∈ range 6, GG m (o + ↑i) (o + ↑i_1) = … -/ simp only [Q,sum_range_succ,sum_range_zero,zero_add,mul_add,sum_add_distrib]
      --> x : Space
      --> ⊢ 0.99999998 * (ew 6 x * (∑ i, c i * ob o n i x) ^ 2) - 2 * ∑ i ∈ range 6, ew i x * (∑ i, c i * ob o n i x) ^ 2 ≤ chi x ^ 2 * (∑ i, c i * ob o n i x) ^ 2
      rw [ew6,←sum_mul,←ww];/-> ⊢ 0.99999998 * (1 * (∑ i, c i * ob o n i x) ^ 2) - 2 * (ww x * (∑ i, c i * ob o n i x) ^ 2) ≤ … -/ linear_combination (∑ i,c i*ob o n i x)^2*chi2 x
    --> ⊢ ‖JJ (∑ i, c i • g i)‖ ^ 2 ≤ 1
    exact (N.le (J 6) fun x=>by rw [ew6];gcongr;exact chi1 x).trans p
  --> b : Fin n → ↥DD;  O : Orthonormal ℝ fun i => JJ (b i)
  --> h : ∀ (x : Space), Gm (fun x => ↑(g x)) x x ≤ Gm (fun x => ↑(b x)) x x ∧ Gm (fun x => ↑(b x)) x x ≤ sc 2 * Gm (fun x => ↑(g x)) x x ∧ ∑ i, gr (↑(b i)) x ≤ sc 2 * ∑ i, gr (↑(g i)) x ∧ ∀ (y : Space), Pd (fun x => ↑(b x)) x y ≤ sc 2 ^ 2 * Pd (fun x => ↑(g x)) x y
  have G x y:Gm (g ·) x y=chi x*chi y*Gm (ob o n) x y:=by simp only [Gm,g,mul_sum];congr! 1;/-> x✝ : Fin n;  a✝ : x✝ ∈ univ  ⊢ chi x * ob o n x✝ x * (chi y * ob o n x✝ y) = chi x * chi y * (ob o n x✝ x * ob o n x✝ y) -/ ring
  refine ⟨b,O,fun x=>?_⟩
  --> x : Space
  have z:0≤ Gm (ob o n) x x:=sum_nonneg fun _ _=>mul_self_nonneg _
  obtain ⟨h1,h2,h3,h4⟩:=h x
  --> h1 : Gm (fun x => ↑(g x)) x x ≤ Gm (fun x => ↑(b x)) x x
  --> h2 : Gm (fun x => ↑(b x)) x x ≤ sc 2 * Gm (fun x => ↑(g x)) x x
  --> h3 : ∑ i, gr (↑(b i)) x ≤ sc 2 * ∑ i, gr (↑(g i)) x
  --> h4 : ∀ (y : Space), Pd (fun x => ↑(b x)) x y ≤ sc 2 ^ 2 * Pd (fun x => ↑(g x)) x y
  rw [G,←sq] at h1 h2
  --> h1 : chi x ^ 2 * Gm (ob o n) x x ≤ Gm (fun x => ↑(b x)) x x
  --> h2 : Gm (fun x => ↑(b x)) x x ≤ sc 2 * (chi x ^ 2 * Gm (ob o n) x x)
  refine ⟨le_trans (by gcongr;exact chi2 x) h1,h2.trans (by gcongr;exact mul_le_of_le_one_left z (chi1 x)),h3.trans (mul_le_mul_of_nonneg_left ?_ ap.le),fun y=>(h4 y).trans (mul_le_mul_of_nonneg_left ?_ (sq_nonneg _))⟩
  --> ⊢ ∑ i, gr (↑(g i)) x ≤ (1 + 2 * ww x) * ∑ i, gr (ob o n i) x + 216 * ww x * Gm (ob o n) x x
  · simp only [Gm,mul_sum,←sum_add_distrib];/-> ⊢ ∑ i, gr (↑(g i)) x ≤ ∑ x_1, ((1 + 2 * ww x) * gr (ob o n x_1) x + 216 * ww x * (ob o n x_1 x * ob o n x_1 x)) -/ exact sum_le_sum fun i _=>chik F (obs _ _ _) x
  --> y : Space  ⊢ Pd (fun x => ↑(g x)) x y ≤ Pd (ob o n) x y
  refine le_trans (le_of_eq ?_) (mul_le_of_le_one_left (by rw [PdE];positivity) (mul_le_one₀ (chi1 x) (sq_nonneg _) (chi1 y)))
  --> ⊢ Pd (fun x => ↑(g x)) x y = chi x ^ 2 * chi y ^ 2 * Pd (ob o n) x y
  simp only [Pd,G];/-> ⊢ chi x * chi x * Gm (ob o n) x x * (chi y * chi y * Gm (ob o n) y y) - (chi x * chi y * Gm (ob o n) x y) ^ 2 = chi x ^ 2 * chi y ^ 2 * (Gm (ob o n) x x * Gm (ob o n) y y - Gm (ob o n) x y ^ 2) -/ ring
end
theorem main : Facts → Claim (-1588.58679) ∧ ¬Claim (-1497.46182) := by
  intro F
  --> F : Facts
  have ⟨_,_,_,_,_,_,_,_,ap,p,q,lo,hi,_⟩:=F
  --> left✝⁷ : ∀ j < 17, 0 < td j ∧ ∀ A < 2, 0 ≤ qd A j;  left✝⁶ : ∀ j < 300, 0 < sd j
  --> left✝⁵ : ∀ A < 2, ∀ c < 120001, pick A c < 300
  --> left✝⁴ : 1 ≤ sc 0 ∧ sc 0 ≤ far 0 (sd (pick 0 120000)) (RA 0) + far 1 (sd (pick 0 120000)) (RA 1) + sf (sd (pick 0 120000))
  --> left✝³ : ∀ A < 2, ∀ l < 4, sc 0 ≤ lev A l (cnt A l) ∧ ∀ j < cnt A l, l < 3 ∧ 1 ≤ lev A l j
  --> left✝² : ∀ A < 2, ∀ l < 4, ∀ j < cnt A l + 1, yd (row A l j) 0 = 0 ∧ 0 ≤ yd (row A l j) 120000 ∧ ∀ c < 120000, yd (row A l j) c ^ 2 ≤ mm A l j c * rr A c ^ 2 ∧ zd (row A l j) j c ^ 2 ≤ mm A l j c * rr A (c + 1) ^ 2
  --> left✝¹ : ∀ a < nb, 0 < ws a;  left✝ : ∀ k < 3, 0 < be k ∧ be k ≤ 12;  ap : 0 < sc 2
  --> p : (psd 23 fun i j => ↑(if i = j then 1 else 0) - GG 6 (0 + i) (0 + j)) ∧ psd 23 fun i j => 0.99999998 * GG 6 (0 + i) (0 + j) - 2 * ∑ m ∈ range 6, GG m (0 + i) (0 + j) - if i = j then 1 / sc 2 else 0
  --> q : (psd 18 fun i j => ↑(if i = j then 1 else 0) - GG 6 (23 + i) (23 + j)) ∧ psd 18 fun i j => 0.99999998 * GG 6 (23 + i) (23 + j) - 2 * ∑ m ∈ range 6, GG m (23 + i) (23 + j) - if i = j then 1 / sc 2 else 0
  --> lo : -1588.586785 ≤ LO - 0.2 * (BB + 1e-3) - 0.1 * Real.log 42
  --> hi : sc 2 / 2 * (EK 6 + 2 * ∑ m ∈ range 6, EK m + 216 * ∑ m ∈ range 6, ES m) - (0.99999998 * EA 6 - 2 * ∑ m ∈ range 6, EA m) + sc 2 ^ 2 * EE nb / 2 + 408 / 4.228 < -1497.461821
  --> right✝ : True
  obtain ⟨a,oa,ha⟩:=orbs F 0 23 (by simpa only [Nat.cast_ite,Nat.cast_one,Nat.cast_zero] using p.1) p.2
  --> a : Fin 23 → ↥DD;  oa : Orthonormal ℝ fun i => JJ (a i)
  --> ha : ∀ (x : Space), (0.99999998 - 2 * ww x) * Gm (ob 0 23) x x ≤ Gm (fun x => ↑(a x)) x x ∧ Gm (fun x => ↑(a x)) x x ≤ sc 2 * Gm (ob 0 23) x x ∧ ∑ i, gr (↑(a i)) x ≤ sc 2 * ((1 + 2 * ww x) * ∑ i, gr (ob 0 23 i) x + 216 * ww x * Gm (ob 0 23) x x) ∧ ∀ (y : Space), Pd (fun x => ↑(a x)) x y ≤ sc 2 ^ 2 * Pd (ob 0 23) x y
  obtain ⟨b,o,hb⟩:=orbs F 23 18 (by simpa only [Nat.cast_ite,Nat.cast_one,Nat.cast_zero] using q.1) q.2
  --> b : Fin 18 → ↥DD;  o : Orthonormal ℝ fun i => JJ (b i)
  --> hb : ∀ (x : Space), (0.99999998 - 2 * ww x) * Gm (ob 23 18) x x ≤ Gm (fun x => ↑(b x)) x x ∧ Gm (fun x => ↑(b x)) x x ≤ sc 2 * Gm (ob 23 18) x x ∧ ∑ i, gr (↑(b i)) x ≤ sc 2 * ((1 + 2 * ww x) * ∑ i, gr (ob 23 18 i) x + 216 * ww x * Gm (ob 23 18) x x) ∧ ∀ (y : Space), Pd (fun x => ↑(b x)) x y ≤ sc 2 ^ 2 * Pd (ob 23 18) x y
  obtain ⟨f,A,B,s,e,i,j⟩:=slater a b oa o
  --> f : (Fin 41 → Space) → ℝ;  A B : ℝ;  s : (Sy 23).IsState f
  --> e : (Sy 23).energy f = A + B / 2 + 408 / 4.228
  --> i : HI (fun x => (∑ i, gr (↑(a i)) x + ∑ i, gr (↑(b i)) x) / 2 + Vn x * (Gm (fun x => ↑(a x)) x x + Gm (fun x => ↑(b x)) x x)) A
  --> j : HI (fun p => cw p * P2 (fun x => ↑(a x)) (fun x => ↑(b x)) p.1 p.2) B
  have u:=i.le (((((iEK F 6).add ((HI.s (range 6) fun m _=>iEK F m).m 2)).add ((HI.s (range 6) fun m _=>iES F m).m 216)).m (sc 2/2)).sub (((iEA F 6).m 0.99999998).sub ((HI.s (range 6) fun m _=>iEA F m).m 2))) fun x=>by
    --> x : Space
    --> ⊢ (∑ i, gr (↑(a i)) x + ∑ i, gr (↑(b i)) x) / 2 + Vn x * (Gm (fun x => ↑(a x)) x x + Gm (fun x => ↑(b x)) x x) ≤ sc 2 / 2 * (ew 6 x * tau x + 2 * ∑ i ∈ range 6, ew i x * tau x + 216 * ∑ i ∈ range 6, ew i x * rho x) - (0.99999998 * (ew 6 x * (-Vn x * rho x)) - 2 * ∑ i ∈ range 6, ew i x * (-Vn x * rho x))
    have v:0≤-Vn x:=by rw [Vn,neg_neg];/-> ⊢ 0 ≤ 24 / ‖x - nA‖ + 17 / ‖x - nB‖ -/ positivity
    simp only [ew6,←sum_mul,rho,tau];rw [←ww]
    --> ⊢ … ≤ sc 2 / 2 * (1 * (∑ i, gr (ob 0 23 i) x + ∑ i, gr (ob 23 18 i) x) + 2 * (ww x * (∑ i, gr (ob 0 23 i) x + ∑ i, gr (ob 23 18 i) x)) + 216 * (ww x * (Gm (ob 0 23) x x + Gm (ob 23 18) x x))) - (0.99999998 * (1 * (-Vn x * (Gm (ob 0 23) x x + Gm (ob 23 18) x x))) - 2 * (ww x * (-Vn x * (Gm (ob 0 23) x x + Gm (ob 23 18) x x))))
    linear_combination (ha x).2.2.1/2+(hb x).2.2.1/2+mul_le_mul_of_nonneg_left (add_le_add (ha x).1 (hb x).1) v
  --> u : A ≤ sc 2 / 2 * (EK 6 + 2 * ∑ i ∈ range 6, EK i + 216 * ∑ i ∈ range 6, ES i) - (0.99999998 * EA 6 - 2 * ∑ i ∈ range 6, EA i)
  have v:=j.le ((iEE F).m (sc 2^2)) fun ⟨x,y⟩=>by
    --> x✝ : Space × Space;  x y : Space
    --> ⊢ cw (x, y) * P2 (fun x => ↑(a x)) (fun x => ↑(b x)) (x, y).1 (x, y).2 ≤ sc 2 ^ 2 * (cw (x, y) * P2 (ob 0 23) (ob 23 18) (x, y).1 (x, y).2)
    rw [mul_left_comm];refine mul_le_mul_of_nonneg_left ?_ (by unfold cw;/-> ⊢ 0 ≤ 1 / ‖(x, y).1 - (x, y).2‖ -/ positivity)
    --> ⊢ … ≤ sc 2 ^ 2 * …
    have z {n} (b:Fin n→Space→ℝ) x:0≤ Gm b x x:=sum_nonneg fun _ _=>mul_self_nonneg _
    simp only [P2]
    --> ⊢ Pd (fun x => ↑(a x)) x y + Pd (fun x => ↑(b x)) x y + Gm (fun x => ↑(a x)) x x * Gm (fun x => ↑(b x)) y y + Gm (fun x => ↑(b x)) x x * Gm (fun x => ↑(a x)) y y ≤ sc 2 ^ 2 * (Pd (ob 0 23) x y + Pd (ob 23 18) x y + Gm (ob 0 23) x x * Gm (ob 23 18) y y + Gm (ob 23 18) x x * Gm (ob 0 23) y y)
    linear_combination (ha x).2.2.2 y+(hb x).2.2.2 y+mul_le_mul (ha x).2.1 (hb y).2.1 (z _ _) (mul_nonneg ap.le (z _ _))+mul_le_mul (hb x).2.1 (ha y).2.1 (z _ _) (mul_nonneg ap.le (z _ _))
  --> v : B ≤ sc 2 ^ 2 * EE nb
  have z u:0∈ZS u:=⟨0,0,by simp,by simp,by simp⟩
  have l:Real.exp (-(Sy 23).energy f/0.1)≤∑ u∈range 42,sSup (ZS u):=le_trans (le_csSup ⟨_,ZB F 23⟩ ⟨1,fun _=>f,fun _=>s,fun a b h=>(h (Subsingleton.elim _ _)).elim,by simp⟩) (single_le_sum (f:=fun u=>sSup (ZS u)) (fun u _=>le_csSup ⟨_,ZB F u⟩ (z u)) (by simp))
  have r:=Real.log_le_log ((Real.exp_pos _).trans_le l) (sum_le_sum fun u _=>csSup_le ⟨0,z u⟩ (ZB F u))
  --> r : Real.log (∑ u ∈ range 42, sSup (ZS u)) ≤ Real.log (∑ i ∈ range 42, Real.exp (BB + 1e-3) ^ 2 * Real.exp (-10 * LO))
  have l:=Real.log_le_log (Real.exp_pos _) l
  --> l : Real.log (Real.exp (-(Sy 23).energy f / 0.1)) ≤ Real.log (∑ u ∈ range 42, sSup (ZS u))
  rw [sum_const,card_range,nsmul_eq_mul,Real.log_mul (by simp) (by positivity),Real.log_mul (by positivity) (by positivity),Real.log_pow] at r
  --> r : … ≤ Real.log ↑42 + (↑2 * Real.log (Real.exp (BB + 1e-3)) + Real.log (Real.exp (-10 * LO)))
  simp only [Real.log_exp,Nat.cast_ofNat] at l r
  --> l : -(Sy 23).energy f / 0.1 ≤ Real.log (∑ u ∈ range 42, sSup (ZS u))
  --> r : Real.log (∑ u ∈ range 42, sSup (ZS u)) ≤ Real.log 42 + (2 * (BB + 1e-3) + -10 * LO)
  rw [Claim,Claim,not_le,show quantity= -0.1*Real.log (∑ u∈range 42,sSup (ZS u)) from rfl]
  --> ⊢ -1588.58679 ≤ -0.1 * Real.log (∑ u ∈ range 42, sSup (ZS u)) ∧ -0.1 * Real.log (∑ u ∈ range 42, sSup (ZS u)) < -1497.46182
  constructor
  --> ⊢ -1588.58679 ≤ -0.1 * Real.log (∑ u ∈ range 42, sSup (ZS u))
  · linear_combination lo+0.1*r
  --> ⊢ -0.1 * Real.log (∑ u ∈ range 42, sSup (ZS u)) < -1497.46182
  · linear_combination hi+0.1*l+e+u+v/2

end
```
